# Speed of an excited random walk on the square lattice: bounds proved in Lean

## Problem

A walk on the square lattice starts at the origin. From a site that it is visiting for the first time, it steps east, west, north or south with probabilities 0.6, 0.1, 0.2 and 0.1. From a site that it has visited before, the probabilities are 0.3, 0.1, 0.2 and 0.4. The number is its eastward speed: the limit of the expected first coordinate after n steps, divided by n.

## Result

The exact value is between 0.42859407202561956442 and 0.42859407204815193246. The gap is 5.3e-11 of its size. This result is probabilistic: some of the numerical facts use random numbers, and the proof shows that the chance of a false bound passing is at most 10⁻⁹.

## The claim in Lean 4

```lean
import Mathlib

namespace Problem

noncomputable section

abbrev Site := ℤ × ℤ

def step : Fin 4 → Site := ![(1, 0), (-1, 0), (0, 1), (0, -1)]

def firstVisit : Fin 4 → ℝ := ![6 / 10, 1 / 10, 2 / 10, 1 / 10]

def laterVisit : Fin 4 → ℝ := ![3 / 10, 1 / 10, 2 / 10, 4 / 10]

/-- The expected first coordinate after `n` more steps of a walk that is at `x`, and was earlier at
the sites of `past`. -/
def meanEnd : (n : ℕ) → (past : Finset Site) → (x : Site) → ℝ
  | 0, _, x => x.1
  | n + 1, past, x =>
    ∑ i, (if x ∈ past then laterVisit i else firstVisit i) * meanEnd n (insert x past) (x + step i)

end

end Problem

noncomputable def value : ℝ :=
  Filter.limsup (fun n : ℕ => Problem.meanEnd n ∅ (0, 0) / (n : ℝ)) Filter.atTop

def Lower (b : ℝ) : Prop := b ≤ value

def Upper (b : ℝ) : Prop := value ≤ b
```

## Numerical facts for the lower bound

The proof assumes some finite numerical facts, as the proposition `Facts`, with their definitions in the namespace `Numerics`. They were checked in ball arithmetic by a generated program, which isn't shown.

Some assertions are random. `Passes d` says that those hold for a draw `d` of independent uniform numbers, whose law is `Chance.law`. Of them, `Facts` says only that they hold with probability above 10⁻⁹.

## Proof for the lower bound

Comments that start with `-->` or `/->` are Lean's own output: what is new in the first goal and its hypotheses before the next tactic, apart from very long entries. In them, … is a subterm that hasn't changed since that goal or hypothesis was last shown.

```lean
/-! The walk as seen from the walker, in the coordinates (x - y, y). -/
namespace ERW
noncomputable section
open Finset
set_option maxHeartbeats 200000

abbrev Site := ℤ × ℤ
abbrev Env := Finset Site

def st (e : ℕ) : Site := if e = 0 then (-1, 0) else if e = 1 then (-1, 1) else if e = 2 then (1, -1) else (1, 0)
def mv (ω : Env) (e : ℕ) : Env := (insert 0 ω).image (· - st e)
def oc (ω : Env) (z : Site) : ℝ := if z ∈ ω then 1 else 0
def av (ω : Env) (f : ℕ → ℝ) : ℝ := (f 0 + 2 * f 1 + (1 + 3 * oc ω 0) * f 2 + (6 - 3 * oc ω 0) * f 3) / 10

lemma mem_mv {ω : Env} {e : ℕ} {z : Site} : z ∈ mv ω e ↔ z + st e = 0 ∨ z + st e ∈ ω := by
  rw [← mem_insert, mv, mem_image]; /-> ⊢ (∃ a ∈ insert 0 ω, a - st e = z) ↔ z + st e ∈ insert 0 ω -/ simp only [sub_eq_iff_eq_add, exists_eq_right]

lemma sub_mem_mv {ω : Env} {e : ℕ} {z x : Site} : z - (x + st e) ∈ mv ω e ↔ z = x ∨ z - x ∈ ω := by
  rw [mem_mv, show z - (x + st e) + st e = z - x by abel, sub_eq_zero]

lemma av_add (ω : Env) (f g : ℕ → ℝ) : av ω (fun e => f e + g e) = av ω f + av ω g := by unfold av; /-> ⊢ ((fun e => f e + g e) 0 + 2 * (fun e => f e + g e) 1 + (1 + 3 * oc ω 0) * (fun e => f e + g e) 2 + (6 - 3 * oc ω 0) * (fun e => f e + g e) 3) / 10 = (f 0 + 2 * f 1 + (1 + 3 * oc ω 0) * f 2 + (6 - 3 * oc ω 0) * f 3) / 10 + (g 0 + 2 * g 1 + (1 + 3 * oc ω 0) * g 2 + (6 - 3 * oc ω 0) * g 3) / 10 -/ ring
lemma av_mul (ω : Env) (c : ℝ) (f : ℕ → ℝ) : av ω (fun e => c * f e) = c * av ω f := by unfold av; /-> ⊢ ((fun e => c * f e) 0 + 2 * (fun e => c * f e) 1 + (1 + 3 * oc ω 0) * (fun e => c * f e) 2 + (6 - 3 * oc ω 0) * (fun e => c * f e) 3) / 10 = c * ((f 0 + 2 * f 1 + (1 + 3 * oc ω 0) * f 2 + (6 - 3 * oc ω 0) * f 3) / 10) -/ ring
@[simp] lemma av_const (ω : Env) (c : ℝ) : av ω (fun _ => c) = c := by unfold av; /-> ⊢ ((fun x => c) 0 + 2 * (fun x => c) 1 + (1 + 3 * oc ω 0) * (fun x => c) 2 + (6 - 3 * oc ω 0) * (fun x => c) 3) / 10 = c -/ ring
lemma av_sum {α} (ω : Env) (s : Finset α) (f : α → ℕ → ℝ) :
    av ω (fun e => ∑ a ∈ s, f a e) = ∑ a ∈ s, av ω (f a) := by
  simp only [av, ← sum_div, sum_add_distrib, ← mul_sum]
lemma av_abs (ω : Env) {f g : ℕ → ℝ} (h : ∀ e < 4, |f e| ≤ g e) : |av ω f| ≤ av ω g := by
  have h0 := h 0; have h1 := h 1; have h2 := h 2; have h3 := h 3
  --> h0 : 0 < 4 → |f 0| ≤ g 0;  h1 : 1 < 4 → |f 1| ≤ g 1;  h2 : 2 < 4 → |f 2| ≤ g 2
  --> h3 : 3 < 4 → |f 3| ≤ g 3
  norm_num [abs_le, av, oc] at h0 h1 h2 h3 ⊢
  --> h0 : -g 0 ≤ f 0 ∧ f 0 ≤ g 0;  h1 : -g 1 ≤ f 1 ∧ f 1 ≤ g 1;  h2 : -g 2 ≤ f 2 ∧ f 2 ≤ g 2
  --> h3 : -g 3 ≤ f 3 ∧ f 3 ≤ g 3
  --> ⊢ -((g 0 + 2 * g 1 + (1 + if 0 ∈ ω then 3 else 0) * g 2 + (6 - if 0 ∈ ω then 3 else 0) * g 3) / 10) ≤ (f 0 + 2 * f 1 + (1 + if 0 ∈ ω then 3 else 0) * f 2 + (6 - if 0 ∈ ω then 3 else 0) * f 3) / 10 ∧ (f 0 + 2 * f 1 + (1 + if 0 ∈ ω then 3 else 0) * f 2 + (6 - if 0 ∈ ω then 3 else 0) * f 3) / 10 ≤ (g 0 + 2 * g 1 + (1 + if 0 ∈ ω then 3 else 0) * g 2 + (6 - if 0 ∈ ω then 3 else 0) * g 3) / 10
  split_ifs <;> constructor <;> linarith
lemma av_mono (ω : Env) {f g : ℕ → ℝ} (h : ∀ e < 4, f e ≤ g e) : av ω f ≤ av ω g := by
  have h0 := h 0; have h1 := h 1; have h2 := h 2; have h3 := h 3
  --> h0 : 0 < 4 → f 0 ≤ g 0;  h1 : 1 < 4 → f 1 ≤ g 1;  h2 : 2 < 4 → f 2 ≤ g 2;  h3 : 3 < 4 → f 3 ≤ g 3
  norm_num [av, oc] at h0 h1 h2 h3 ⊢
  --> h0 : f 0 ≤ g 0;  h1 : f 1 ≤ g 1;  h2 : f 2 ≤ g 2;  h3 : f 3 ≤ g 3
  --> ⊢ (f 0 + 2 * f 1 + (1 + if 0 ∈ ω then 3 else 0) * f 2 + (6 - if 0 ∈ ω then 3 else 0) * f 3) / 10 ≤ (g 0 + 2 * g 1 + (1 + if 0 ∈ ω then 3 else 0) * g 2 + (6 - if 0 ∈ ω then 3 else 0) * g 3) / 10
  split_ifs <;> linarith

def Ex (F : Env → ℝ) : ℕ → Env → ℝ
  | 0, ω => F ω
  | s + 1, ω => av ω fun e => Ex F s (mv ω e)

lemma Ex_succ (F : Env → ℝ) (s : ℕ) (ω : Env) : Ex F (s + 1) ω = Ex (Ex F 1) s ω := by
  induction s generalizing ω with
  --> ⊢ Ex F (0 + 1) ω = Ex (Ex F 1) 0 ω
  | zero => rfl
  --> ih : ∀ (ω : Env), Ex F (s + 1) ω = Ex (Ex F 1) s ω  ⊢ Ex F (s + 1 + 1) ω = Ex (Ex F 1) (s + 1) ω
  | succ s ih => rw [Ex]; simp only [ih]; /-> ⊢ (av ω fun e => Ex (Ex F 1) s (mv ω e)) = Ex (Ex F 1) (s + 1) ω -/ rfl
lemma Ex_add (F G : Env → ℝ) (s : ℕ) (ω : Env) : Ex (fun ω => F ω + G ω) s ω = Ex F s ω + Ex G s ω := by
  induction s generalizing ω <;> simp [Ex, av_add, *]
lemma Ex_mul (c : ℝ) (F : Env → ℝ) (s : ℕ) (ω : Env) : Ex (fun ω => c * F ω) s ω = c * Ex F s ω := by
  induction s generalizing ω <;> simp only [Ex, av_mul, *]
lemma Ex_const (c : ℝ) (s : ℕ) (ω : Env) : Ex (fun _ => c) s ω = c := by
  induction s generalizing ω <;> simp [Ex, *]
lemma Ex_sum {α} (t : Finset α) (F : α → Env → ℝ) (s : ℕ) (ω : Env) :
    Ex (fun ω => ∑ a ∈ t, F a ω) s ω = ∑ a ∈ t, Ex (F a) s ω := by
  induction s generalizing ω <;> simp [Ex, av_sum, *]
lemma Ex_abs {F : Env → ℝ} {c : ℝ} (h : ∀ ω, |F ω| ≤ c) (s : ℕ) (ω : Env) : |Ex F s ω| ≤ c := by
  induction s generalizing ω with
  --> ⊢ |Ex F 0 ω| ≤ c
  | zero => exact h ω
  --> ih : ∀ (ω : Env), |Ex F s ω| ≤ c  ⊢ |Ex F (s + 1) ω| ≤ c
  | succ s ih => exact (av_abs ω fun e _ => ih _).trans (av_const _ _).le

def Tot (F : Env → ℝ) (n : ℕ) (ω : Env) : ℝ := ∑ t ∈ range n, Ex F t ω

lemma Tot_succ (F : Env → ℝ) (n : ℕ) (ω : Env) : Tot F (n + 1) ω = F ω + av ω fun e => Tot F n (mv ω e) := by
  simp only [Tot, sum_range_succ', Ex, av_sum]; /-> ⊢ (∑ k ∈ range n, av ω fun e => Ex F k (mv ω e)) + F ω = F ω + ∑ k ∈ range n, av ω fun e => Ex F k (mv ω e) -/ ring

def drift (ω : Env) : ℝ := (5 - 3 * oc ω 0) / 10

lemma meanEnd_eq (n : ℕ) (past ω : Env) (x : Site) (h : ∀ z : Site, z ∈ ω ↔ x + (z.1 + z.2, z.2) ∈ past) :
    Problem.meanEnd n past x = x.1 + Tot drift n ω := by
  induction n generalizing past ω x with
  --> ⊢ Problem.meanEnd 0 past x = ↑x.1 + Tot drift 0 ω
  | zero => simp [Problem.meanEnd, Tot]
  | succ n ih =>
    --> ih : ∀ (past ω : Env) (x : Site), (∀ (z : Site), z ∈ ω ↔ x + (z.1 + z.2, z.2) ∈ past) → Problem.meanEnd n past x = ↑x.1 + Tot drift n ω
    --> ⊢ Problem.meanEnd (n + 1) past x = ↑x.1 + Tot drift (n + 1) ω
    have key (i : Fin 4) (e : ℕ) (he : Problem.step i = ((st e).1 + (st e).2, (st e).2)) :=
      ih (insert x past) (mv ω e) (x + Problem.step i) fun z => by
        --> i : Fin 4;  e : ℕ;  he : Problem.step i = ((st e).1 + (st e).2, (st e).2);  z : Site
        --> ⊢ z ∈ mv ω e ↔ x + Problem.step i + (z.1 + z.2, z.2) ∈ insert x past
        rw [mem_mv, mem_insert, h, he]
        --> ⊢ z + st e = 0 ∨ x + ((z + st e).1 + (z + st e).2, (z + st e).2) ∈ past ↔ x + ((st e).1 + (st e).2, (st e).2) + (z.1 + z.2, z.2) = x ∨ x + ((st e).1 + (st e).2, (st e).2) + (z.1 + z.2, z.2) ∈ past
        refine or_congr (by simp [Prod.ext_iff]; omega) (iff_of_eq (congrArg _ ?_))
        --> ⊢ x + ((z + st e).1 + (z + st e).2, (z + st e).2) = x + ((st e).1 + (st e).2, (st e).2) + (z.1 + z.2, z.2)
        simp [Prod.ext_iff]; /-> ⊢ x.1 + (z.1 + (st e).1 + (z.2 + (st e).2)) = x.1 + ((st e).1 + (st e).2) + (z.1 + z.2) ∧ x.2 + (z.2 + (st e).2) = x.2 + (st e).2 + z.2 -/ omega
    --> key : ∀ (i : Fin 4) (e : ℕ), Problem.step i = ((st e).1 + (st e).2, (st e).2) → Problem.meanEnd n (insert x past) (x + Problem.step i) = ↑(x + Problem.step i).1 + Tot drift n (mv ω e)
    have h0 : x ∈ past ↔ 0 ∈ ω := by simp [h, Prod.mk_zero_zero]
    rw [Problem.meanEnd, Fin.sum_univ_four, key 0 3 rfl, key 1 0 rfl, key 2 1 rfl, key 3 2 rfl, Tot_succ]
    by_cases h1 : 0 ∈ ω <;>
      simp [h0, h1, av, drift, oc, Problem.step, Problem.firstVisit, Problem.laterVisit] <;> ring

def Rate (a : ℕ → ℝ) (δ : ℝ) : Prop := ∃ C, ∀ n, a n ≤ n * δ + C

open Filter in
lemma value_le {s δ : ℝ} (hs : s = 1 ∨ s = -1) (h : Rate (fun n => s * Tot drift n ∅) δ) : s * value ≤ δ := by
  obtain ⟨C, h⟩ := h
  --> C : ℝ;  h : ∀ (n : ℕ), (fun n => s * Tot drift n ∅) n ≤ ↑n * δ + C
  have hv : value = limsup (fun n : ℕ => Tot drift n ∅ / n) atTop := by
    simp [value, fun n => meanEnd_eq n ∅ ∅ (0, 0) (by simp)]
  have hb (n : ℕ) : |Tot drift n ∅ / n| ≤ 1 := by
    rw [abs_div, Nat.abs_cast]
    --> ⊢ |Tot drift n ∅| / ↑n ≤ 1
    refine div_le_one_of_le₀ ((abs_sum_le_sum_abs _ _).trans ((sum_le_sum fun t _ =>
      Ex_abs (c := 1) (fun ω => ?_) t ∅).trans (by simp))) n.cast_nonneg
    --> t : ℕ;  x✝ : t ∈ range n;  ω : Env  ⊢ |drift ω| ≤ 1
    unfold drift oc; /-> ⊢ |(5 - 3 * if 0 ∈ ω then 1 else 0) / 10| ≤ 1 -/ split_ifs <;> norm_num
  have b1 : IsBoundedUnder (· ≤ ·) atTop _ := isBoundedUnder_of ⟨1, fun n => (abs_le.1 (hb n)).2⟩
  --> b1 : IsBoundedUnder (fun x1 x2 => x1 ≤ x2) atTop fun n => Tot drift n ∅ / ↑n
  have b2 : IsBoundedUnder (· ≥ ·) atTop _ := isBoundedUnder_of ⟨-1, fun n => (abs_le.1 (hb n)).1⟩
  --> b2 : IsBoundedUnder (fun x1 x2 => x1 ≥ x2) atTop fun n => Tot drift n ∅ / ↑n
  refine le_of_forall_pos_le_add fun ε hε => ?_
  --> ε : ℝ;  hε : 0 < ε  ⊢ s * value ≤ δ + ε
  have he : ∀ᶠ n : ℕ in atTop, s * (Tot drift n ∅ / n) ≤ δ + ε := by
    filter_upwards [eventually_gt_atTop 0, (tendsto_const_div_atTop_nhds_zero_nat C).eventually_lt_const hε] with n h0 h1
    --> n : ℕ;  h0 : 0 < n;  h1 : C / ↑n < ε
    have hn : (0 : ℝ) < n := by positivity
    rw [div_lt_iff₀ hn] at h1
    --> h1 : C < ε * ↑n
    rw [← mul_div_assoc, div_le_iff₀ hn]; /-> ⊢ s * Tot drift n ∅ ≤ (δ + ε) * ↑n -/ linarith [h n]
  rw [hv]
  --> ⊢ s * limsup (fun n => Tot drift n ∅ / ↑n) atTop ≤ δ + ε
  rcases hs with rfl | rfl
  --> h : ∀ (n : ℕ), (fun n => 1 * Tot drift n ∅) n ≤ ↑n * δ + C
  --> he : ∀ᶠ (n : ℕ) in atTop, 1 * (Tot drift n ∅ / ↑n) ≤ δ + ε
  --> ⊢ 1 * limsup (fun n => Tot drift n ∅ / ↑n) atTop ≤ δ + ε
  · simp only [one_mul] at he ⊢; /-> he : ∀ᶠ (n : ℕ) in atTop, Tot drift n ∅ / ↑n ≤ δ + ε  ⊢ limsup (fun n => Tot drift n ∅ / ↑n) atTop ≤ δ + ε -/ exact limsup_le_of_le b2.isCoboundedUnder_le he
  --> h : ∀ (n : ℕ), (fun n => -1 * Tot drift n ∅) n ≤ ↑n * δ + C
  --> he : ∀ᶠ (n : ℕ) in atTop, -1 * (Tot drift n ∅ / ↑n) ≤ δ + ε
  --> ⊢ -1 * limsup (fun n => Tot drift n ∅ / ↑n) atTop ≤ δ + ε
  · have := le_limsup_of_frequently_le (a := -(δ + ε)) (he.mono fun n hn => by linarith).frequently b1
    --> this : -(δ + ε) ≤ limsup (fun n => Tot drift n ∅ / ↑n) atTop
    linarith

lemma rate_poisson {F g : Env → ℝ} {s v δ L B : ℝ} (hL : 0 < L) (hg : ∀ ω, |g ω| ≤ B)
    (hF : ∀ ω, F ω = L * (s * drift ω + -v + Ex g 1 ω + -1 * g ω)) (h : Rate (Tot F · ∅) δ) :
    Rate (fun n => s * Tot drift n ∅) (v + δ / L) := by
  obtain ⟨C, h⟩ := h
  --> C : ℝ;  h : ∀ (n : ℕ), (fun x => Tot F x ∅) n ≤ ↑n * δ + C
  refine ⟨C / L + 2 * B, fun n => ?_⟩
  --> n : ℕ  ⊢ (fun n => s * Tot drift n ∅) n ≤ ↑n * (v + δ / L) + (C / L + 2 * B)
  have h1 := h n
  --> h1 : (fun x => Tot F x ∅) n ≤ ↑n * δ + C
  have h2 := sum_range_sub (Ex g · ∅) n
  --> h2 : ∑ i ∈ range n, (Ex g (i + 1) ∅ - Ex g i ∅) = Ex g n ∅ - Ex g 0 ∅
  simp only [Tot, funext hF, Ex_add, Ex_mul, Ex_const, ← Ex_succ, sum_add_distrib, sum_sub_distrib, ← mul_sum,
    sum_const, card_range, nsmul_eq_mul] at h1 h2 ⊢
  --> h1 : L * (s * ∑ i ∈ range n, Ex drift i ∅ + ↑n * -v + ∑ x ∈ range n, Ex g (x + 1) ∅ + -1 * ∑ i ∈ range n, Ex g i ∅) ≤ ↑n * δ + C
  --> h2 : ∑ x ∈ range n, Ex g (x + 1) ∅ - ∑ x ∈ range n, Ex g x ∅ = Ex g n ∅ - Ex g 0 ∅
  --> ⊢ s * ∑ t ∈ range n, Ex drift t ∅ ≤ ↑n * (v + δ / L) + (C / L + 2 * B)
  rw [← le_div_iff₀' hL, add_div, mul_div_assoc] at h1
  --> h1 : … + -1 * ∑ i ∈ range n, Ex g i ∅ ≤ ↑n * (δ / L) + C / L
  linarith [abs_le.1 (Ex_abs hg n ∅), abs_le.1 (Ex_abs hg 0 ∅)]

/-- The expected total of `f` at the times that the walk from `x` is at 0, having first reached the listed sites in order. -/
def W (f : Env → ℝ) : ℕ → List Site → Env → Site → ℝ
  | 0, _, _, _ => 0
  | n + 1, [], ω, x => (if x = 0 then f ω else 0) + av ω fun e => W f n [] (mv ω e) (x + st e)
  | n + 1, a :: l, ω, x =>
    if x = a then if 0 ∈ ω then 0 else av ω fun e => W f n l (mv ω e) (x + st e)
    else av ω fun e => W f n (a :: l) (mv ω e) (x + st e)

lemma W_zero (f : Env → ℝ) (n : ℕ) {l : List Site} {ω : Env} {x z : Site} (h : z ∈ l) (hz : z - x ∈ ω) :
    W f n l ω x = 0 := by
  induction n generalizing l ω x with
  --> ⊢ W f 0 l ω x = 0
  | zero => rfl
  | succ n ih =>
    --> ih : ∀ {l : List Site} {ω : Env} {x : Site}, z ∈ l → z - x ∈ ω → W f n l ω x = 0
    --> ⊢ W f (n + 1) l ω x = 0
    have key {l} (h : z ∈ l) (e) := ih h ((sub_mem_mv (e := e)).2 (.inr hz))
    --> key : ∀ {l : List Site}, z ∈ l → ∀ (e : ℕ), W f n l (mv ω e) (x + st e) = 0
    obtain _ | ⟨a, l⟩ := l
    --> h : z ∈ []  ⊢ W f (n + 1) [] ω x = 0
    · simp at h
    --> a : Site;  h : z ∈ a :: l  ⊢ W f (n + 1) (a :: l) ω x = 0
    rw [W]; split_ifs with h1 h2
    --> h1 : x = a;  h2 : 0 ∈ ω  ⊢ 0 = 0
    · rfl
    --> h1 : x = a;  h2 : 0 ∉ ω  ⊢ (av ω fun e => W f n l (mv ω e) (x + st e)) = 0
    · simp [key (List.mem_of_ne_of_mem (by rintro rfl; simp [h1, h2] at hz) h)]
    --> h1 : ¬x = a  ⊢ (av ω fun e => W f n (a :: l) (mv ω e) (x + st e)) = 0
    · simp [key h]

def skip (i j : ℕ) : ℕ := if j < i then j else j + 1

def pl : ℕ → ℕ → (ℕ → Site) → List Site
  | 0, _, _ => []
  | k + 1, p, a => a (p % (k + 1)) :: pl k (p / (k + 1)) fun j => a (skip (p % (k + 1)) j)

lemma skip_onto {k i j : ℕ} (hi : i < k + 1) (hj : j < k + 1) (h : j ≠ i) : ∃ t < k, skip i t = j :=
  ⟨if j < i then j else j - 1, by grind [skip]⟩

lemma mem_pl {k i : ℕ} (p : ℕ) (a : ℕ → Site) (h : i < k) : a i ∈ pl k p a := by
  induction k generalizing p a i with
  --> h : i < 0  ⊢ a i ∈ pl 0 p a
  | zero => omega
  | succ k ih =>
    --> ih : ∀ {i : ℕ} (p : ℕ) (a : ℕ → Site), i < k → a i ∈ pl k p a;  h : i < k + 1  ⊢ a i ∈ pl (k + 1) p a
    by_cases e : i = p % (k + 1)
    --> e : i = p % (k + 1)
    · simp [pl, e]
    --> e : ¬i = p % (k + 1)
    obtain ⟨t, ht, rfl⟩ := skip_onto (p.mod_lt k.succ_pos) h e
    --> t : ℕ;  ht : t < k;  h : skip (p % (k + 1)) t < k + 1;  e : ¬skip (p % (k + 1)) t = p % (k + 1)
    --> ⊢ a (skip (p % (k + 1)) t) ∈ pl (k + 1) p a
    exact List.mem_cons_of_mem _ (ih _ (fun j => a (skip _ j)) ht)

def Inj (k : ℕ) (a : ℕ → Site) : Prop := ∀ i < k, ∀ j < k, a i = a j → i = j

lemma W_early (f : Env → ℝ) (n : ℕ) (ω : Env) {k i p : ℕ} {a : ℕ → Site} (ha : Inj k a) (h : i < k) (e : i ≠ p % k) :
    W f n (pl k p a) ω (a i) = 0 := by
  obtain _ | n := n
  --> ⊢ W f 0 (pl k p a) ω (a i) = 0
  · rfl
  --> ⊢ W f (n + 1) (pl k p a) ω (a i) = 0
  obtain _ | k := k
  --> ha : Inj 0 a;  h : i < 0;  e : i ≠ p % 0  ⊢ W f (n + 1) (pl 0 p a) ω (a i) = 0
  · omega
  --> ha : Inj (k + 1) a;  h : i < k + 1;  e : i ≠ p % (k + 1)  ⊢ W f (n + 1) (pl (k + 1) p a) ω (a i) = 0
  have hp : p % (k + 1) < k + 1 := p.mod_lt k.succ_pos
  rw [pl, W, if_neg fun h' => e (ha _ h _ hp h')]
  --> ⊢ (av ω fun e => W f n (a (p % (k + 1)) :: pl k (p / (k + 1)) fun j => a (skip (p % (k + 1)) j)) (mv ω e) (a i + st e)) = 0
  obtain ⟨t, ht, rfl⟩ := skip_onto hp h e
  --> t : ℕ;  ht : t < k;  h : skip (p % (k + 1)) t < k + 1;  e : skip (p % (k + 1)) t ≠ p % (k + 1)
  --> ⊢ (av ω fun e => W f n … (mv ω e) (a (skip (p % (k + 1)) t) + st e)) = 0
  exact (congrArg _ (funext fun e => W_zero f n (List.mem_cons_of_mem _ (mem_pl _ (fun j => a (skip _ j)) ht)) (sub_mem_mv.2 (.inl rfl)))).trans (av_const _ _)

lemma sum_mul_range {M} [AddCommMonoid M] (a b : ℕ) (f : ℕ → M) :
    ∑ p ∈ range (a * b), f p = ∑ q ∈ range b, ∑ j ∈ range a, f (j + a * q) := by
  induction b with
  --> ⊢ ∑ p ∈ range (a * 0), f p = ∑ q ∈ range 0, ∑ j ∈ range a, f (j + a * q)
  | zero => simp
  --> ih : ∑ p ∈ range (a * b), f p = ∑ q ∈ range b, ∑ j ∈ range a, f (j + a * q)
  --> ⊢ ∑ p ∈ range (a * (b + 1)), f p = ∑ q ∈ range (b + 1), ∑ j ∈ range a, f (j + a * q)
  | succ b ih => rw [Nat.mul_succ, sum_range_add, ih, sum_range_succ]; /-> ⊢ ∑ q ∈ range b, ∑ j ∈ range a, f (j + a * q) + ∑ x ∈ range a, f (a * b + x) = ∑ x ∈ range b, ∑ j ∈ range a, f (j + a * x) + ∑ j ∈ range a, f (j + a * b) -/ simp only [add_comm]

def on (κ : Env) (f : Env → ℝ) (ω : Env) : ℝ := if κ ⊆ ω then f ω else 0

lemma W_perm (f : Env → ℝ) (κ : Env) (n : ℕ) {k : ℕ} {a : ℕ → Site} {ω : Env} {x : Site} (ha : Inj k a)
    (h : ∀ z, (∃ i < k, a i = z) ↔ z ∈ κ ∧ z - x ∉ ω) :
    W (on κ f) n [] ω x = ∑ p ∈ range k.factorial, W f n (pl k p a) ω x := by
  induction n generalizing k a ω x with
  --> ⊢ W (on κ f) 0 [] ω x = ∑ p ∈ range k.factorial, W f 0 (pl k p a) ω x
  | zero => simp [W]
  | succ n ih =>
    --> ih : ∀ {k : ℕ} {a : ℕ → Site} {ω : Env} {x : Site}, Inj k a → (∀ (z : Site), (∃ i < k, a i = z) ↔ z ∈ κ ∧ z - x ∉ ω) → W (on κ f) n [] ω x = ∑ p ∈ range k.factorial, W f n (pl k p a) ω x
    --> ⊢ W (on κ f) (n + 1) [] ω x = ∑ p ∈ range k.factorial, W f (n + 1) (pl k p a) ω x
    have miss (hx : ∀ i < k, x ≠ a i) (e : ℕ) : W (on κ f) n [] (mv ω e) (x + st e) =
        ∑ p ∈ range k.factorial, W f n (pl k p a) (mv ω e) (x + st e) := ih ha fun z => by
      --> hx : ∀ i < k, x ≠ a i;  e : ℕ;  z : Site  ⊢ (∃ i < k, a i = z) ↔ z ∈ κ ∧ z - (x + st e) ∉ mv ω e
      rw [sub_mem_mv, not_or, and_left_comm, ← h, iff_and_self]
      --> ⊢ (∃ i < k, a i = z) → ¬z = x
      rintro ⟨i, hi, rfl⟩; /-> i : ℕ;  hi : i < k  ⊢ ¬a i = x -/ exact (hx i hi).symm
    obtain _ | k := k
    --> ha : Inj 0 a;  h : ∀ (z : Site), (∃ i < 0, a i = z) ↔ z ∈ κ ∧ z - x ∉ ω
    --> miss : (∀ i < 0, x ≠ a i) → ∀ (e : ℕ), W (on κ f) n [] (mv ω e) (x + st e) = ∑ p ∈ range (Nat.factorial 0), W f n (pl 0 p a) (mv ω e) (x + st e)
    --> ⊢ W (on κ f) (n + 1) [] ω x = ∑ p ∈ range (Nat.factorial 0), W f (n + 1) (pl 0 p a) ω x
    · simp only [W, miss (by simp), pl, Nat.factorial, sum_range_one, on]
      --> ⊢ ((if x = 0 then if κ ⊆ ω then f ω else 0 else 0) + av ω fun e => W f n [] (mv ω e) (x + st e)) = (if x = 0 then f ω else 0) + av ω fun e => W f n [] (mv ω e) (x + st e)
      congr 1
      --> ⊢ (if x = 0 then if κ ⊆ ω then f ω else 0 else 0) = if x = 0 then f ω else 0
      refine ite_congr rfl (fun hx => if_pos fun z hz => ?_) fun _ => rfl
      --> hx : x = 0;  z : Site;  hz : z ∈ κ  ⊢ z ∈ ω
      simpa [hx, hz] using h z
    --> ha : Inj (k + 1) a;  h : ∀ (z : Site), (∃ i < k + 1, a i = z) ↔ z ∈ κ ∧ z - x ∉ ω
    --> miss : (∀ i < k + 1, x ≠ a i) → ∀ (e : ℕ), W (on κ f) n [] (mv ω e) (x + st e) = ∑ p ∈ range (k + 1).factorial, W f n (pl (k + 1) p a) (mv ω e) (x + st e)
    --> ⊢ W (on κ f) (n + 1) [] ω x = ∑ p ∈ range (k + 1).factorial, W f (n + 1) (pl (k + 1) p a) ω x
    have h0 : (if x = 0 then on κ f ω else 0) = 0 := by
      have := (h (a 0)).1 ⟨0, by simp⟩
      --> this : a 0 ∈ κ ∧ a 0 - x ∉ ω
      exact ite_eq_right_iff.2 fun hx => if_neg fun hs => this.2 (by simpa [hx] using hs this.1)
    rw [W, h0, zero_add]
    --> ⊢ (av ω fun e => W (on κ f) n [] (mv ω e) (x + st e)) = …
    by_cases! hx : ∀ i < k + 1, x ≠ a i
    --> hx : ∀ i < k + 1, x ≠ a i
    · simp only [miss hx, av_sum, pl, W, hx _ (Nat.mod_lt _ k.succ_pos), if_false]
    --> hx : ∃ i < k + 1, x = a i
    obtain ⟨i, hi, rfl⟩ := hx
    --> i : ℕ;  hi : i < k + 1;  h : ∀ (z : Site), (∃ i < k + 1, a i = z) ↔ z ∈ κ ∧ z - a i ∉ ω
    --> miss : (∀ i_1 < k + 1, a i ≠ a i_1) → ∀ (e : ℕ), W (on κ f) n [] (mv ω e) (a i + st e) = ∑ p ∈ range (k + 1).factorial, W f n (pl (k + 1) p a) (mv ω e) (a i + st e)
    --> h0 : (if a i = 0 then on κ f ω else 0) = 0
    --> ⊢ (av ω fun e => W (on κ f) n [] (mv ω e) (a i + st e)) = ∑ p ∈ range (k + 1).factorial, W f (n + 1) (pl (k + 1) p a) ω (a i)
    have hs (j) (hj : j < k) : skip i j < k + 1 := by grind [skip]
    have hit (e : ℕ) : W (on κ f) n [] (mv ω e) (a i + st e) =
        ∑ p ∈ range k.factorial, W f n (pl k p fun j => a (skip i j)) (mv ω e) (a i + st e) := ih
      (fun j hj t ht e => by have := ha _ (hs j hj) _ (hs t ht) e; unfold skip at this; /-> j : ℕ;  hj : j < k;  t : ℕ;  ht : t < k;  e : a (skip i j) = a (skip i t);  this : (if j < i then j else j + 1) = if t < i then t else t + 1  ⊢ j = t -/ split_ifs at this <;> omega)
      fun z => by
        --> e : ℕ;  z : Site  ⊢ (∃ i_1 < k, a (skip i i_1) = z) ↔ z ∈ κ ∧ z - (a i + st e) ∉ mv ω e
        rw [sub_mem_mv, not_or, and_left_comm, ← h]
        --> ⊢ (∃ i_1 < k, a (skip i i_1) = z) ↔ ¬z = a i ∧ ∃ i < k + 1, a i = z
        constructor
        --> ⊢ (∃ i_1 < k, a (skip i i_1) = z) → ¬z = a i ∧ ∃ i < k + 1, a i = z
        · rintro ⟨j, hj, rfl⟩
          --> j : ℕ;  hj : j < k  ⊢ ¬a (skip i j) = a i ∧ ∃ i_1 < k + 1, a i_1 = a (skip i j)
          exact ⟨fun e => by have := ha _ (hs j hj) _ hi e; unfold skip at this; split_ifs at this <;> omega, _, hs j hj, rfl⟩
        --> ⊢ (¬z = a i ∧ ∃ i < k + 1, a i = z) → ∃ i_1 < k, a (skip i i_1) = z
        · rintro ⟨e, j, hj, rfl⟩
          --> j : ℕ;  hj : j < k + 1;  e : ¬a j = a i  ⊢ ∃ i_1 < k, a (skip i i_1) = a j
          obtain ⟨t, ht, rfl⟩ := skip_onto hi hj (by rintro rfl; /-> hi : j < k + 1;  h : ∀ (z : Site), (∃ i < k + 1, a i = z) ↔ z ∈ κ ∧ z - a j ∉ ω;  miss : (∀ i < k + 1, a j ≠ a i) → ∀ (e : ℕ), W (on κ f) n [] (mv ω e) (a j + st e) = ∑ p ∈ range (k + 1).factorial, W f n (pl (k + 1) p a) (mv ω e) (a j + st e);  h0 : (if a j = 0 then on κ f ω else 0) = 0;  hs : ∀ j_1 < k, skip j j_1 < k + 1;  e : ¬a j = a j  ⊢ False -/ exact e rfl)
          --> t : ℕ;  ht : t < k;  hj : skip i t < k + 1;  e : ¬a (skip i t) = a i
          --> ⊢ ∃ i_1 < k, a (skip i i_1) = a (skip i t)
          exact ⟨t, ht, rfl⟩
    have fresh : 0 ∉ ω := by simpa using ((h _).1 ⟨i, hi, rfl⟩).2
    simp only [hit, av_sum, Nat.factorial_succ, sum_mul_range]
    --> ⊢ (∑ a_1 ∈ range k.factorial, av ω fun e => W f n (pl k a_1 fun j => a (skip i j)) (mv ω e) (a i + st e)) = ∑ q ∈ range k.factorial, ∑ j ∈ range (k + 1), W f (n + 1) (pl (k + 1) (j + (k + 1) * q) a) ω (a i)
    refine sum_congr rfl fun q _ => ?_
    --> q : ℕ;  x✝ : q ∈ range k.factorial
    --> ⊢ (av ω fun e => W f n (pl k q fun j => a (skip i j)) (mv ω e) (a i + st e)) = …
    rw [sum_eq_single_of_mem i (mem_range.2 hi) fun j hj e => W_early _ _ _ ha hi (by
      --> j : ℕ;  hj : j ∈ range (k + 1);  e : j ≠ i  ⊢ i ≠ (j + (k + 1) * q) % (k + 1)
      simpa [Nat.mod_eq_of_lt (mem_range.1 hj)] using e.symm)]
    --> ⊢ … = W f (n + 1) (pl (k + 1) (i + (k + 1) * q) a) ω (a i)
    simp [pl, W, Nat.mod_eq_of_lt hi, fresh, Nat.add_mul_div_left, Nat.div_eq_of_lt hi]

def Conv (Φ : ℕ → Env → ℝ) (n : ℕ) (ω : Env) : ℝ := ∑ s ∈ range n, Ex (Φ (n - s)) s ω

lemma Tot_split (f : Env → ℝ) {κ : Env} (hκ : κ.Nonempty) (A : Env → Env) (hA : ∀ ω x, x ∈ A ω ↔ ∃ z ∈ κ, z - x ∈ ω)
    (n : ℕ) (ω : Env) : Tot (on κ f) n ω =
      ∑ x ∈ A ω, W (on κ f) n [] ω x + Conv (fun n ω => ∑ x ∈ κ \ A ω, W (on κ f) n [] ω x) n ω := by
  induction n generalizing ω with
  --> ⊢ Tot (on κ f) 0 ω = ∑ x ∈ A ω, W (on κ f) 0 [] ω x + Conv (fun n ω => ∑ x ∈ κ \ A ω, W (on κ f) n [] ω x) 0 ω
  | zero => simp [Tot, W, Conv]
  | succ n ih =>
    --> ih : ∀ (ω : Env), Tot (on κ f) n ω = ∑ x ∈ A ω, W (on κ f) n [] ω x + Conv (fun n ω => ∑ x ∈ κ \ A ω, W (on κ f) n [] ω x) n ω
    --> ⊢ Tot (on κ f) (n + 1) ω = ∑ x ∈ A ω, W (on κ f) (n + 1) [] ω x + Conv … (n + 1) ω
    rw [Tot_succ, Conv, sum_range_succ', add_comm _ (Ex _ 0 _), ← add_assoc]
    --> ⊢ (on κ f ω + av ω fun e => Tot (on κ f) n (mv ω e)) = … + Ex (fun ω => ∑ x ∈ κ \ A ω, W (on κ f) (n + 1 - 0) [] ω x) 0 ω + ∑ k ∈ range n, Ex (fun ω => ∑ x ∈ κ \ A ω, W (on κ f) (n + 1 - (k + 1)) [] ω x) (k + 1) ω
    simp only [Ex, ih, av_add, Conv, av_sum, Nat.add_sub_add_right, ← add_assoc]
    --> ⊢ ((on κ f ω + av ω fun e => ∑ x ∈ A (mv ω e), W (on κ f) n [] (mv ω e) x) + ∑ a ∈ range n, av ω fun e => Ex (fun ω => ∑ x ∈ κ \ A ω, W (on κ f) (n - a) [] ω x) a (mv ω e)) = … + … + ∑ a ∈ range n, av ω fun e => Ex (fun ω => ∑ x ∈ κ \ A ω, W (on κ f) (n - a) [] ω x) a (mv ω e)
    congr 1
    --> ⊢ (on κ f ω + av ω fun e => ∑ x ∈ A (mv ω e), W (on κ f) n [] (mv ω e) x) = ∑ x ∈ A ω, W (on κ f) (n + 1) [] ω x + ∑ x ∈ κ \ A ω, W (on κ f) (n + 1 - 0) [] ω x
    rw [Nat.sub_zero, ← sum_union disjoint_sdiff, union_sdiff_self_eq_union]
    --> ⊢ … = ∑ x ∈ A ω ∪ κ, W (on κ f) (n + 1) [] ω x
    simp only [Nat.sub_zero, W, sum_add_distrib, sum_ite_eq']
    --> ⊢ … = (if 0 ∈ A ω ∪ κ then on κ f ω else 0) + ∑ x ∈ A ω ∪ κ, av ω fun e => W (on κ f) n [] (mv ω e) (x + st e)
    congr 1
    --> ⊢ on κ f ω = if 0 ∈ A ω ∪ κ then on κ f ω else 0
    · obtain ⟨z, hz⟩ := hκ
      --> z : Site;  hz : z ∈ κ
      split_ifs with h
      --> h : 0 ∈ A ω ∪ κ  ⊢ on κ f ω = on κ f ω
      · rfl
      --> h : 0 ∉ A ω ∪ κ  ⊢ on κ f ω = 0
      · exact if_neg fun hs => h (mem_union_left _ ((hA _ _).2 ⟨z, hz, by simpa using hs hz⟩))
    --> ⊢ (av ω fun e => ∑ x ∈ A (mv ω e), W (on κ f) n [] (mv ω e) x) = ∑ x ∈ A ω ∪ κ, av ω fun e => W (on κ f) n [] (mv ω e) (x + st e)
    · rw [← av_sum]
      --> ⊢ … = av ω fun e => ∑ a ∈ A ω ∪ κ, W (on κ f) n [] (mv ω e) (a + st e)
      refine congrArg _ (funext fun e => (sum_equiv (Equiv.addRight (st e)) (fun x => ?_) fun _ _ => rfl).symm)
      --> e : ℕ;  x : Site  ⊢ x ∈ A ω ∪ κ ↔ (Equiv.addRight (st e)) x ∈ A (mv ω e)
      simp only [mem_union, hA, Equiv.coe_addRight, sub_mem_mv]; clear ih hA; /-> ⊢ (∃ z ∈ κ, z - x ∈ ω) ∨ x ∈ κ ↔ ∃ z ∈ κ, z = x ∨ z - x ∈ ω -/ grind

/-- Each occurrence of the skeleton is counted at the time that its first site is first visited. -/
theorem Tot_perm (f : Env → ℝ) {k : ℕ} {a : ℕ → Site} (hk : 0 < k) (ha : Inj k a) (n : ℕ) :
    Tot (fun ω => (∏ i ∈ range k, oc ω (a i)) * f ω) n ∅ =
      ∑ p ∈ range k.factorial, Conv (fun n ω => W f n (pl k p a) ω (a (p % k))) n ∅ := by
  let κ := (range k).image a
  obtain ⟨A, hA⟩ : ∃ A : Env → Env, ∀ ω x, x ∈ A ω ↔ ∃ z ∈ κ, z - x ∈ ω :=
    ⟨image₂ (· - ·) κ, fun ω x => mem_image₂.trans (exists_congr fun z => and_congr_right fun _ =>
      ⟨by rintro ⟨y, h, rfl⟩; simpa, fun h => ⟨_, h, by simp⟩⟩)⟩
  have h1 (ω) : (∏ i ∈ range k, oc ω (a i)) * f ω = on κ f ω := by
    simp only [oc, prod_boole, on, κ, image_subset_iff, ite_mul, one_mul, zero_mul]
  have h2 (n ω) : ∑ x ∈ κ \ A ω, W (on κ f) n [] ω x = ∑ p ∈ range k.factorial, W f n (pl k p a) ω (a (p % k)) := by
    rw [sum_subset_zero_on_sdiff (g := fun x => ∑ p ∈ range k.factorial, W f n (pl k p a) ω x) sdiff_subset, sum_comm]
    --> ⊢ ∑ y ∈ range k.factorial, ∑ x ∈ κ, W f n (pl k y a) ω x = …
    · refine sum_congr rfl fun p _ => ?_
      --> p : ℕ;  x✝ : p ∈ range k.factorial  ⊢ ∑ x ∈ κ, W f n (pl k p a) ω x = W f n (pl k p a) ω (a (p % k))
      rw [sum_image fun i hi j hj => ha i (by simpa using hi) j (by simpa using hj)]
      --> ⊢ ∑ x ∈ range k, W f n (pl k p a) ω (a x) = W f n (pl k p a) ω (a (p % k))
      exact sum_eq_single_of_mem _ (mem_range.2 (p.mod_lt hk)) fun i hi => W_early _ _ _ ha (mem_range.1 hi)
    --> ⊢ ∀ x ∈ κ \ (κ \ A ω), ∑ p ∈ range k.factorial, W f n (pl k p a) ω x = 0
    · intro x hx
      --> x : Site;  hx : x ∈ κ \ (κ \ A ω)
      obtain ⟨z, hz, h⟩ := (hA ω x).1 (by simp at hx; /-> hx : x ∈ κ ∧ x ∈ A ω  ⊢ x ∈ A ω -/ exact hx.2)
      --> z : Site;  hz : z ∈ κ;  h : z - x ∈ ω
      obtain ⟨i, hi, rfl⟩ := mem_image.1 hz
      --> i : ℕ;  hi : i ∈ range k;  hz : a i ∈ κ;  h : a i - x ∈ ω
      exact sum_eq_zero fun p _ => W_zero _ _ (mem_pl _ _ (mem_range.1 hi)) h
    --> ⊢ ∀ x ∈ κ \ A ω, W (on κ f) n [] ω x = ∑ p ∈ range k.factorial, W f n (pl k p a) ω x
    · refine fun x hx => W_perm _ _ _ ha fun z => ?_
      --> x : Site;  hx : x ∈ κ \ A ω;  z : Site  ⊢ (∃ i < k, a i = z) ↔ z ∈ κ ∧ z - x ∉ ω
      rw [and_iff_left_of_imp fun hz h => (mem_sdiff.1 hx).2 ((hA _ _).2 ⟨z, hz, h⟩)]; /-> ⊢ (∃ i < k, a i = z) ↔ z ∈ κ -/ simp [κ]
  simp only [h1, Tot_split f (κ := κ) (by simp [κ, hk.ne']) A hA, h2, Conv, Ex_sum]
  --> ⊢ ∑ x ∈ A ∅, W (on κ f) n [] ∅ x + ∑ x ∈ range n, ∑ a_1 ∈ range k.factorial, Ex (fun ω => W f (n - x) (pl k a_1 a) ω (a (a_1 % k))) x ∅ = ∑ p ∈ range k.factorial, ∑ x ∈ range n, Ex (fun ω => W f (n - x) (pl k p a) ω (a (p % k))) x ∅
  rw [sum_comm, sum_eq_zero (by simp [hA]), zero_add]

lemma rate_conv {Φ : ℕ → Env → ℝ} {B δ : ℝ} (hB : ∀ n ω, |Φ n ω| ≤ B)
    (h : ∀ s m, Ex (Φ (1024 + m)) (1024 + s) ∅ ≤ δ) : Rate (Conv Φ · ∅) δ := by
  refine ⟨2048 * |B - δ|, fun n => ?_⟩
  --> n : ℕ  ⊢ (fun x => Conv Φ x ∅) n ≤ ↑n * δ + 2048 * |B - δ|
  let S := range 1024 ∪ Ico (n - 1024) n
  have h1 (s) (hs : s ∈ range n) : Ex (Φ (n - s)) s ∅ ≤ δ + if s ∈ S then |B - δ| else 0 := by
    split_ifs with e
    --> e : s ∈ S  ⊢ Ex (Φ (n - s)) s ∅ ≤ δ + |B - δ|
    · linarith [abs_le.1 (Ex_abs (hB (n - s)) s ∅), le_abs_self (B - δ)]
    --> e : s ∉ S  ⊢ Ex (Φ (n - s)) s ∅ ≤ δ + 0
    · simp [S] at e hs; rw [add_zero]
      --> e : 1024 ≤ s ∧ (n ≤ s + 1024 → n ≤ s);  hs : s < n  ⊢ Ex (Φ (n - s)) s ∅ ≤ δ
      have := h (s - 1024) (n - s - 1024)
      --> this : Ex (Φ (1024 + (n - s - 1024))) (1024 + (s - 1024)) ∅ ≤ δ
      rwa [Nat.add_sub_cancel' (by omega), Nat.add_sub_cancel' (by omega)] at this
  have h2 : #(range n ∩ S) ≤ 2048 :=
    (card_le_card inter_subset_right).trans ((card_union_le _ _).trans (by simp; /-> ⊢ 1024 + (n - (n - 1024)) ≤ 2048 -/ omega))
  refine (sum_le_sum h1).trans ?_
  --> ⊢ ∑ i ∈ range n, (δ + if i ∈ S then |B - δ| else 0) ≤ ↑n * δ + 2048 * |B - δ|
  simp only [sum_add_distrib, sum_ite_mem, sum_const, card_range, nsmul_eq_mul]
  --> ⊢ ↑n * δ + ↑(#(range n ∩ S)) * |B - δ| ≤ ↑n * δ + 2048 * |B - δ|
  gcongr; /-> ⊢ ↑(#(range n ∩ S)) ≤ 2048 -/ exact_mod_cast h2

end
end ERW
/-! Upper bounds on expectations, of functions that need not be measurable. -/
namespace ERW
noncomputable section
open Finset Chance MeasureTheory ProbabilityTheory
set_option maxHeartbeats 200000

def Up (f : Draw → ℝ) (c : ℝ) : Prop := ∃ g : Draw → ℝ, Integrable g law ∧ (∀ d, f d ≤ g d) ∧ ∫ d, g d ∂law ≤ c

lemma Up.const (c : ℝ) : Up (fun _ => c) c := ⟨_, integrable_const c, by simp, by simp⟩

lemma Up.mono {f g : Draw → ℝ} {a b : ℝ} (h : Up f a) (h1 : ∀ d, g d ≤ f d) (h2 : a ≤ b) : Up g b := by
  obtain ⟨F, i, l, e⟩ := h
  --> F : Draw → ℝ;  i : Integrable F law;  l : ∀ (d : Draw), f d ≤ F d;  e : ∫ (d : Draw), F d ∂law ≤ a
  exact ⟨F, i, fun d => (h1 d).trans (l d), e.trans h2⟩

lemma Up.le {f : Draw → ℝ} {a b : ℝ} (h : Up f a) (h2 : a ≤ b) : Up f b := h.mono (fun _ => le_rfl) h2

lemma Up.add {f g : Draw → ℝ} {a b : ℝ} (h : Up f a) (h' : Up g b) : Up (fun d => f d + g d) (a + b) := by
  obtain ⟨F, i, l, e⟩ := h
  --> F : Draw → ℝ;  i : Integrable F law;  l : ∀ (d : Draw), f d ≤ F d;  e : ∫ (d : Draw), F d ∂law ≤ a
  obtain ⟨G, i', l', e'⟩ := h'
  --> G : Draw → ℝ;  i' : Integrable G law;  l' : ∀ (d : Draw), g d ≤ G d;  e' : ∫ (d : Draw), G d ∂law ≤ b
  exact ⟨fun d => F d + G d, i.add i', fun d => add_le_add (l d) (l' d), by rw [integral_add i i']; /-> ⊢ ∫ (a : Draw), F a ∂law + ∫ (a : Draw), G a ∂law ≤ a + b -/ linarith⟩

lemma Up.smul {f : Draw → ℝ} {a c : ℝ} (h : Up f a) (hc : 0 ≤ c) : Up (fun d => c * f d) (c * a) := by
  obtain ⟨F, i, l, e⟩ := h
  --> F : Draw → ℝ;  i : Integrable F law;  l : ∀ (d : Draw), f d ≤ F d;  e : ∫ (d : Draw), F d ∂law ≤ a
  exact ⟨_, i.const_mul c, fun d => mul_le_mul_of_nonneg_left (l d) hc, by rw [integral_const_mul]; /-> ⊢ c * ∫ (a : Draw), F a ∂law ≤ c * a -/ gcongr⟩

lemma Up.sum {α} {s : Finset α} {f : α → Draw → ℝ} {a : α → ℝ} (h : ∀ i ∈ s, Up (f i) (a i)) :
    Up (fun d => ∑ i ∈ s, f i d) (∑ i ∈ s, a i) := by
  induction s using Finset.cons_induction with
  --> h : ∀ i ∈ ∅, Up (f i) (a i)  ⊢ Up (fun d => ∑ i ∈ ∅, f i d) (∑ i ∈ ∅, a i)
  | empty => exact Up.const _
  --> i : α;  hi : i ∉ s;  ih : (∀ i ∈ s, Up (f i) (a i)) → Up (fun d => ∑ i ∈ s, f i d) (∑ i ∈ s, a i)
  --> h : ∀ i_1 ∈ cons i s hi, Up (f i_1) (a i_1)
  --> ⊢ Up (fun d => ∑ i ∈ cons i s hi, f i d) (∑ i ∈ cons i s hi, a i)
  | cons i s hi ih => simp only [sum_cons]; /-> ⊢ Up (fun d => f i d + ∑ i ∈ s, f i d) (a i + ∑ i ∈ s, a i) -/ exact (h i (by simp)).add (ih fun j hj => h j (by simp [hj]))

abbrev Key := List ℕ × ℕ

lemma reindex {R : Key → Key} (hR : R.Injective) : MeasurePreserving (fun d : Draw => d ∘ R) law law :=
    ⟨by unfold Function.comp; fun_prop, Measure.map_infinitePi_infinitePi_of_inj hR⟩

lemma indep_keys {R S : Key → Key} (h : ∀ a b, R a ≠ S b) : IndepFun (fun d : Draw => d ∘ R) (fun d : Draw => d ∘ S) law := by
  have i0 : iIndepFun (fun (k : Key) (d : Draw) => d k) law :=
    iIndepFun_infinitePi (X := … (left out)
  have le (R : Key → Key) : MeasurableSpace.comap (fun d : Draw => d ∘ R) inferInstance ≤
      ⨆ k ∈ Set.range R, MeasurableSpace.comap (fun d : Draw => d k) inferInstance := by
    refine Measurable.comap_le (@measurable_pi_lambda _ _ _ (_) _ _ fun a => Measurable.of_comap_le ?_)
    --> a : Key  ⊢ MeasurableSpace.comap (fun c => (c ∘ R) a) Subtype.instMeasurableSpace ≤ …
    exact le_iSup₂_of_le (R a) ⟨a, rfl⟩ le_rfl
  exact indep_of_indep_of_le_left (indep_of_indep_of_le_right (indep_iSup_of_disjoint
      (fun k => (measurable_pi_apply k).comap_le) i0.iIndep (Set.disjoint_range_iff.2 h)) (le S)) (le R)

lemma two_parts {R S : Key → Key} (hR : R.Injective) (hS : S.Injective) (h : ∀ a b, R a ≠ S b) {f g : Draw → ℝ}
    (hf : Integrable f law) (hg : Integrable g law) :
    Up (fun d => f (d ∘ R) * g (d ∘ S)) ((∫ d, f d ∂law) * ∫ d, g d ∂law) := by
  have m := @reindex
  --> m : ∀ {R : Key → Key}, Function.Injective R → MeasurePreserving (fun d => d ∘ R) law law
  have i1 := indep_keys h
  --> i1 : (fun d => d ∘ R) ⟂ᵢ[law] fun d => d ∘ S
  have m2 : MeasurePreserving (fun d : Draw => (d ∘ R, d ∘ S)) law (law.prod law) :=
    ⟨(m hR).1.prodMk (m hS).1, by
      --> ⊢ Measure.map (fun d => (d ∘ R, d ∘ S)) law = law.prod law
      rw [(indepFun_iff_map_prod_eq_prod_map_map (m hR).aemeasurable (m hS).aemeasurable).1 i1, (m hR).2, (m hS).2]⟩
  refine ⟨_, m2.integrable_comp_of_integrable (hf.mul_prod hg), fun _ => le_rfl, ?_⟩
  --> ⊢ ∫ (d : Draw), ((fun z => f z.1 * g z.2) ∘ fun d => (d ∘ R, d ∘ S)) d ∂law ≤ (∫ (d : Draw), f d ∂law) * ∫ (d : Draw), g d ∂law
  rw [← integral_prod_mul, ← m2.2, integral_map m2.aemeasurable (m2.2 ▸ (hf.mul_prod hg).1)]; /-> ⊢ … ≤ ∫ (x : Draw), f (x ∘ R, x ∘ S).1 * g (x ∘ R, x ∘ S).2 ∂law -/ rfl

lemma Up.mul {R S : Key → Key} (hR : R.Injective) (hS : S.Injective) (h : ∀ a b, R a ≠ S b) {f g : Draw → ℝ} {a b : ℝ}
    (hf : Up f a) (hg : Up g b) (f0 : ∀ d, 0 ≤ f d) (g0 : ∀ d, 0 ≤ g d) : Up (fun d => f (d ∘ R) * g (d ∘ S)) (a * b) := by
  obtain ⟨F, i, l, e⟩ := hf
  --> F : Draw → ℝ;  i : Integrable F law;  l : ∀ (d : Draw), f d ≤ F d;  e : ∫ (d : Draw), F d ∂law ≤ a
  obtain ⟨G, i', l', e'⟩ := hg
  --> G : Draw → ℝ;  i' : Integrable G law;  l' : ∀ (d : Draw), g d ≤ G d;  e' : ∫ (d : Draw), G d ∂law ≤ b
  exact (two_parts hR hS h i i').mono (fun d => mul_le_mul (l _) (l' _) (g0 _) ((f0 _).trans (l _)))
    (mul_le_mul e e' (integral_nonneg fun d => (g0 d).trans (l' d)) ((integral_nonneg fun d => (f0 d).trans (l d)).trans e))

lemma Up.prod {n : ℕ} {f : ℕ → Draw → ℝ} {a : ℕ → ℝ} (h : ∀ i < n, Up (f i) (a i)) (f0 : ∀ i d, 0 ≤ f i d) :
    Up (fun d => ∏ i ∈ range n, f i (part d i)) (∏ i ∈ range n, a i) := by
  induction n generalizing f a with
  --> h : ∀ i < 0, Up (f i) (a i)  ⊢ Up (fun d => ∏ i ∈ range 0, f i (part d i)) (∏ i ∈ range 0, a i)
  | zero => exact Up.const _
  | succ n ih =>
    --> ih : ∀ {f : ℕ → Draw → ℝ} {a : ℕ → ℝ}, (∀ i < n, Up (f i) (a i)) → (∀ (i : ℕ) (d : Draw), 0 ≤ f i d) → Up (fun d => ∏ i ∈ range n, f i (part d i)) (∏ i ∈ range n, a i)
    --> h : ∀ i < n + 1, Up (f i) (a i)
    --> ⊢ Up (fun d => ∏ i ∈ range (n + 1), f i (part d i)) (∏ i ∈ range (n + 1), a i)
    simp only [prod_range_succ']
    --> ⊢ Up (fun d => (∏ k ∈ range n, f (k + 1) (part d (k + 1))) * f 0 (part d 0)) ((∏ k ∈ range n, a (k + 1)) * a 0)
    exact Up.mul (R := Prod.map (List.modifyHead (· + 1)) id) (S := Prod.map (0 :: ·) id)
      (by rintro ⟨_ | _, _⟩ ⟨_ | _, _⟩ <;> simp) (by rintro ⟨_, _⟩ ⟨_, _⟩; simp) (by rintro ⟨_ | _, _⟩ ⟨_, _⟩ <;> simp)
      (ih (fun i hi => h (i + 1) (by omega)) fun _ => f0 _) (h 0 (by omega)) (fun _ => prod_nonneg fun _ _ => f0 _ _) (f0 0)

lemma Up.part {f : Draw → ℝ} {a : ℝ} (h : Up f a) (j : ℕ) : Up (fun d => f (part d j)) a := by
  obtain ⟨F, i, l, e⟩ := h
  --> F : Draw → ℝ;  i : Integrable F law;  l : ∀ (d : Draw), f d ≤ F d;  e : ∫ (d : Draw), F d ∂law ≤ a
  refine ⟨_, (law_part j).integrable_comp_of_integrable i, fun _ => l _, ?_⟩
  --> ⊢ ∫ (d : Draw), (F ∘ fun x => Chance.part x j) d ∂law ≤ a
  rwa [← (law_part j).2, integral_map (law_part j).aemeasurable ((law_part j).2.symm ▸ i.1)] at e

lemma Up.markov {f : Draw → ℝ} {a : ℝ} {P : Draw → Prop} (h : Up f a) (f0 : ∀ d, 0 ≤ f d) (hP : ∀ d, P d → 1 ≤ f d) :
    law.real {d | P d} ≤ a := by
  obtain ⟨F, i, l, e⟩ := h
  --> F : Draw → ℝ;  i : Integrable F law;  l : ∀ (d : Draw), f d ≤ F d;  e : ∫ (d : Draw), F d ∂law ≤ a
  have := mul_meas_ge_le_integral_of_nonneg (.of_forall fun d => (f0 d).trans (l d)) i 1
  --> this : 1 * law.real {x | 1 ≤ F x} ≤ ∫ (x : Draw), F x ∂law
  exact (measureReal_mono (s₂ := {d | 1 ≤ F d}) fun d hd => (hP d hd).trans (l d)).trans (by linarith)

def re (f : ℕ → ℕ) (d : Draw) : Draw := d ∘ Prod.map id f

@[simp] lemma randint_re (f : ℕ → ℕ) (d : Draw) (j n : ℕ) : randint (re f d) j n = randint d (f j) n := rfl

def avg (n : ℕ) (f : ℕ → ℝ) : ℝ := (∑ u ∈ range n, f u) / n

lemma Up.bind {f : ℕ → ℕ} (hf : f.Injective) (f0 : ∀ j, f j ≠ 0) {n : ℕ} (hn : 0 < n) {F : ℕ → Draw → ℝ} {c : ℕ → ℝ}
    (h : ∀ u < n, Up (F u) (c u)) : Up (fun d => F (randint d 0 n) (re f d)) (avg n c) := by
  refine (Up.sum (s := range n) (f := fun u d => if randint d 0 n = u then F u (re f d) else 0) (a := fun u => c u / n)
    fun u hu => ?_).mono (fun d => by simp [randint_lt _ _ hn]) (sum_div _ _ _).ge
  --> u : ℕ;  hu : u ∈ range n  ⊢ Up (fun d => if randint d 0 n = u then F u (re f d) else 0) (c u / ↑n)
  rw [mem_range] at hu
  --> hu : u < n
  obtain ⟨G, i, l, e⟩ := h u hu
  --> G : Draw → ℝ;  i : Integrable G law;  l : ∀ (d : Draw), F u d ≤ G d;  e : ∫ (d : Draw), G d ∂law ≤ c u
  have m : MeasurePreserving (re f) law law := reindex (Function.injective_id.prodMap hf)
  have ms : MeasurableSet {d | randint d 0 n = u} := measurable_randint 0 n (measurableSet_singleton u)
  let I : Draw → ℝ := {d | randint d 0 n = u}.indicator 1
  have mI : Measurable I := measurable_const.indicator ms
  have iG := m.integrable_comp_of_integrable i
  --> iG : Integrable (G ∘ re f) law
  have i1 : IndepFun I (G ∘ re f) law :=
    (indep_keys (R := fun _ => ([], 0)) (S := Prod.map id f) fun _ b e => f0 b.2 (congrArg Prod.snd e).symm).comp₀
      (φ := I) (measurable_pi_lambda _ fun _ => measurable_pi_apply _).aemeasurable m.aemeasurable mI.aemeasurable (m.2.symm ▸ i.aemeasurable :
        AEMeasurable G (law.map (re f)))
  refine ⟨_, i1.integrable_mul ((integrable_const _).indicator ms) iG, fun d => ?_, ?_⟩
  --> d : Draw  ⊢ (fun d => if randint d 0 n = u then F u (re f d) else 0) d ≤ (I * G ∘ re f) d
  · by_cases e : randint d 0 n = u <;> simp [I, e, l]
  --> ⊢ ∫ (d : Draw), (I * G ∘ re f) d ∂law ≤ c u / ↑n
  · rw [← m.2, integral_map m.aemeasurable (m.2.symm ▸ i.1)] at e
    --> e : ∫ (x : Draw), G (re f x) ∂law ≤ c u
    rw [i1.integral_mul_eq_mul_integral mI.aestronglyMeasurable iG.1, integral_indicator_one ms, law_randint 0 hu,
      one_div_mul_eq_div]
    --> ⊢ (∫ (x : Draw), (G ∘ re f) x ∂law) / ↑n ≤ c u / ↑n
    gcongr; /-> ⊢ ∫ (x : Draw), (G ∘ re f) x ∂law ≤ c u -/ exact e

lemma Up.step {n : ℕ} (hn : 0 < n) {F : ℕ → Draw → ℝ} {c : ℕ → ℝ}
    (h : ∀ u < n, Up (F u) (c u)) : Up (fun d => F (randint d 0 n) (re (· + 1) d)) (avg n c) :=
  Up.bind (add_left_injective 1) (by simp) hn h

lemma avg_const {n : ℕ} (hn : 0 < n) (c : ℝ) : avg n (fun _ => c) = c := by simp [avg, hn.ne']
lemma avg_add (n : ℕ) (f g : ℕ → ℝ) : avg n (fun u => f u + g u) = avg n f + avg n g := by
  simp only [avg, sum_add_distrib, add_div]
lemma avg_smul (n : ℕ) (c : ℝ) (f : ℕ → ℝ) : avg n (fun u => c * f u) = c * avg n f := by
  simp only [avg, ← mul_sum, mul_div_assoc]
lemma avg_sum (n : ℕ) (s : Finset ℕ) (f : ℕ → ℕ → ℝ) : avg n (fun u => ∑ i ∈ s, f i u) = ∑ i ∈ s, avg n (f i) := by
  simp only [avg, ← sum_div]; /-> ⊢ (∑ x ∈ range n, ∑ i ∈ s, f i x) / ↑n = (∑ i ∈ s, ∑ u ∈ range n, f i u) / ↑n -/ rw [sum_comm]
lemma avg_mono {n : ℕ} {f g : ℕ → ℝ} (h : ∀ u < n, f u ≤ g u) : avg n f ≤ avg n g := by
  unfold avg; gcongr with u hu; /-> u : ℕ;  hu : u ∈ range n  ⊢ f u ≤ g u -/ exact h u (mem_range.1 hu)
lemma avg_congr {n : ℕ} {f g : ℕ → ℝ} (h : ∀ u < n, f u = g u) : avg n f = avg n g :=
  (avg_mono fun u hu => (h u hu).le).antisymm (avg_mono fun u hu => (h u hu).ge)
lemma avg_split (a b : ℕ) (f : ℕ → ℕ → ℝ) : avg (a * b) (fun u => f (u / a) (u % a)) = avg b fun q => avg a (f q) := by
  simp only [avg, ← sum_div, div_div, Nat.cast_mul]
  --> ⊢ (∑ x ∈ range (a * b), f (x / a) (x % a)) / (↑a * ↑b) = (∑ i ∈ range b, ∑ u ∈ range a, f i u) / (↑a * ↑b)
  congr 1
  --> ⊢ ∑ x ∈ range (a * b), f (x / a) (x % a) = ∑ i ∈ range b, ∑ u ∈ range a, f i u
  induction b with
  --> ⊢ ∑ x ∈ range (a * 0), f (x / a) (x % a) = ∑ i ∈ range 0, ∑ u ∈ range a, f i u
  | zero => simp
  | succ b ih =>
    --> ih : ∑ x ∈ range (a * b), f (x / a) (x % a) = ∑ i ∈ range b, ∑ u ∈ range a, f i u
    --> ⊢ ∑ x ∈ range (a * (b + 1)), f (x / a) (x % a) = ∑ i ∈ range (b + 1), ∑ u ∈ range a, f i u
    rw [Nat.mul_succ, sum_range_add, ih, sum_range_succ]
    --> ⊢ ∑ i ∈ range b, ∑ u ∈ range a, f i u + ∑ x ∈ range a, f ((a * b + x) / a) ((a * b + x) % a) = ∑ x ∈ range b, ∑ u ∈ range a, f x u + ∑ u ∈ range a, f b u
    refine congrArg _ (sum_congr rfl fun u hu => ?_)
    --> u : ℕ;  hu : u ∈ range a  ⊢ f ((a * b + u) / a) ((a * b + u) % a) = f b u
    rw [mem_range] at hu
    --> hu : u < a
    simp [Nat.mul_add_div (by omega : 0 < a), Nat.div_eq_of_lt hu, Nat.mod_eq_of_lt hu]

/-- The first `m` even-numbered words of the draw, as one number. -/
def big (B : ℕ) : ℕ → Draw → ℕ
  | 0, _ => 0
  | m + 1, d => randint d 0 B + B * big B m (re (fun j => if j % 2 = 0 then j + 2 else j) d)

lemma big_word {B m k : ℕ} (hB : 0 < B) (h : k < m) (d : Draw) : randint d (2 * k) B = big B m d / B ^ k % B := by
  induction m generalizing k d with
  --> h : k < 0  ⊢ randint d (2 * k) B = big B 0 d / B ^ k % B
  | zero => omega
  | succ m ih =>
    --> ih : ∀ {k : ℕ}, k < m → ∀ (d : Draw), randint d (2 * k) B = big B m d / B ^ k % B;  h : k < m + 1
    --> ⊢ randint d (2 * k) B = big B (m + 1) d / B ^ k % B
    have := randint_lt d 0 hB
    --> this : randint d 0 B < B
    obtain _ | k := k
    --> h : 0 < m + 1  ⊢ randint d (2 * 0) B = big B (m + 1) d / B ^ 0 % B
    · simp [big, Nat.mod_eq_of_lt this]
    --> h : k + 1 < m + 1  ⊢ randint d (2 * (k + 1)) B = big B (m + 1) d / B ^ (k + 1) % B
    · rw [big, pow_succ', ← Nat.div_div_eq_div_mul, Nat.add_mul_div_left _ _ hB, Nat.div_eq_of_lt this, zero_add, ← ih (by omega)]
      --> ⊢ randint d (2 * (k + 1)) B = randint (re (fun j => if j % 2 = 0 then j + 2 else j) d) (2 * k) B
      simp [mul_add]

lemma Up.big {B : ℕ} (hB : 0 < B) (m : ℕ) {F : ℕ → Draw → ℝ} {c : ℕ → ℝ} (h : ∀ u, Up (F u) (c u)) :
    Up (fun d => F (big B m d) (re (2 * · + 1) d)) (avg (B ^ m) c) := by
  induction m generalizing F c with
  | zero =>
    --> ⊢ Up (fun d => F (ERW.big B 0 d) (re (fun x => 2 * x + 1) d)) (avg (B ^ 0) c)
    exact (Up.bind (f := (2 * · + 1)) (fun _ _ => by simp) (by simp) one_pos fun _ _ => h 0).le (by simp [avg])
  | succ m ih =>
    --> ih : ∀ {F : ℕ → Draw → ℝ} {c : ℕ → ℝ}, (∀ (u : ℕ), Up (F u) (c u)) → Up (fun d => F (ERW.big B m d) (re (fun x => 2 * x + 1) d)) (avg (B ^ m) c)
    --> ⊢ Up (fun d => F (ERW.big B (m + 1) d) (re (fun x => 2 * x + 1) d)) (avg (B ^ (m + 1)) c)
    refine (Up.bind (f := fun j => if j % 2 = 0 then j + 2 else j) (fun _ _ => by grind) (by grind) hB
      fun u _ => ih fun v => h (u + B * v)).mono (fun d => le_of_eq (congrArg _ (funext fun k => ?_))) (le_of_eq ?_)
    --> d : Draw;  k : List ℕ × ℕ
    --> ⊢ re (fun x => 2 * x + 1) d k = re (fun x => 2 * x + 1) (re (fun j => if j % 2 = 0 then j + 2 else j) d) k
    · simp [re, Prod.map]
    --> ⊢ (avg B fun u => avg (B ^ m) fun v => c (u + B * v)) = avg (B ^ (m + 1)) c
    · have := avg_split B (B ^ m) fun v u => c (u + B * v)
      --> this : (avg (B * B ^ m) fun u => c (u % B + B * (u / B))) = avg (B ^ m) fun q => avg B fun u => c (u + B * q)
      simp only [Nat.mod_add_div] at this
      --> this : (avg (B * B ^ m) fun u => c u) = avg (B ^ m) fun q => avg B fun u => c (u + B * q)
      rw [pow_succ', this]; simp only [avg, ← sum_div]; /-> ⊢ (∑ i ∈ range B, ∑ x ∈ range (B ^ m), c (i + B * x)) / ↑(B ^ m) / ↑B = (∑ i ∈ range (B ^ m), ∑ x ∈ range B, c (x + B * i)) / ↑B / ↑(B ^ m) -/ rw [sum_comm, div_right_comm]


end
end ERW
/-! The past of the walk, from the decimal digits of a number, and the search for a time before which it doesn't matter. -/
namespace ERW
noncomputable section
open Finset Chance Numerics
set_option maxHeartbeats 200000

def seenAt (ω : Env) (z : Site) : ℕ := if z ∈ ω then 1 else 0
def dir (u o : ℕ) : ℕ := (if 1 ≤ u then 1 else 0) + (if 3 ≤ u then 1 else 0) + if 4 + 3 * o ≤ u then 1 else 0
def sg (u : ℕ) : ℤ := if 3 ≤ u % 10 then 1 else -1

def env : ℕ → ℕ → Env
  | 0, _ => ∅
  | s + 1, ν => mv (env s (ν / 10)) (dir (ν % 10) (seenAt (env s (ν / 10)) 0))

lemma avg_env (n s : ℕ) (F : Env → ℝ) : avg (10 ^ (n + s)) (fun ν => F (env s ν)) = Ex F s ∅ := by
  induction s generalizing F with
  --> ⊢ (avg (10 ^ (n + 0)) fun ν => F (env 0 ν)) = Ex F 0 ∅
  | zero => exact avg_const (by simp) (F ∅)
  | succ s ih =>
    --> ih : ∀ (F : Env → ℝ), (avg (10 ^ (n + s)) fun ν => F (env s ν)) = Ex F s ∅
    --> ⊢ (avg (10 ^ (n + (s + 1))) fun ν => F (env (s + 1) ν)) = Ex F (s + 1) ∅
    rw [Ex_succ, ← ih, ← add_assoc, pow_succ']
    --> ⊢ (avg (10 * 10 ^ (n + s)) fun ν => F (env (s + 1) ν)) = avg (10 ^ (n + s)) fun ν => Ex F 1 (env s ν)
    refine (avg_split _ _ fun q u => F (mv (env s q) (dir u (seenAt (env s q) 0)))).trans (avg_congr fun q _ => ?_)
    --> q : ℕ;  x✝ : q < 10 ^ (n + s)
    --> ⊢ (avg 10 fun u => F (mv (env s q) (dir u (seenAt (env s q) 0)))) = Ex F 1 (env s q)
    by_cases h : 0 ∈ env s q <;> simp [avg, sum_range_succ, dir, seenAt, Ex, av, oc, h] <;> ring

def lv (ν t : ℕ) : ℤ := ∑ i ∈ range t, sg (ν / 10 ^ i)

lemma lv_add (ν a b : ℕ) : lv ν (a + b) = lv ν a + lv (ν / 10 ^ a) b := by
  simp only [lv, sum_range_add, pow_add, Nat.div_div_eq_div_mul]
lemma lv_succ (ν t : ℕ) : lv ν (t + 1) = sg ν + lv (ν / 10) t := by rw [add_comm, lv_add]; /-> ⊢ lv ν 1 + lv (ν / 10 ^ 1) t = sg ν + lv (ν / 10) t -/ simp [lv]

lemma mem_env {s ν : ℕ} {z : Site} (h : z ∈ env s ν) : ∃ t < s, z.1 = -lv ν (t + 1) := by
  induction s generalizing ν z with
  --> h : z ∈ env 0 ν  ⊢ ∃ t < 0, z.1 = -lv ν (t + 1)
  | zero => simp [env] at h
  | succ s ih =>
    --> ih : ∀ {ν : ℕ} {z : Site}, z ∈ env s ν → ∃ t < s, z.1 = -lv ν (t + 1);  h : z ∈ env (s + 1) ν
    --> ⊢ ∃ t < s + 1, z.1 = -lv ν (t + 1)
    have e (o) : (st (dir (ν % 10) o)).1 = sg ν := by unfold dir sg; /-> ⊢ (st (((if 1 ≤ ν % 10 then 1 else 0) + if 3 ≤ ν % 10 then 1 else 0) + if 4 + 3 * o ≤ ν % 10 then 1 else 0)).1 = if 3 ≤ ν % 10 then 1 else -1 -/ split_ifs <;> first | rfl | omega
    rcases mem_mv.1 h with h | h
    --> h : z + st (dir (ν % 10) (seenAt (env s (ν / 10)) 0)) = 0
    · have := congrArg Prod.fst h
      --> this : (z + st (dir (ν % 10) (seenAt (env s (ν / 10)) 0))).1 = 0.1
      exact ⟨0, by simp [lv, e] at this ⊢; /-> this : z.1 + sg ν = 0  ⊢ z.1 = -sg ν -/ omega⟩
    --> h : z + st (dir (ν % 10) (seenAt (env s (ν / 10)) 0)) ∈ env s (ν / 10)
    · obtain ⟨t, ht, h⟩ := ih h
      --> t : ℕ;  ht : t < s;  h : (z + st (dir (ν % 10) (seenAt (env s (ν / 10)) 0))).1 = -lv (ν / 10) (t + 1)
      exact ⟨t + 1, by rw [lv_succ]; simp [e] at h; /-> h : z.1 + sg ν = -lv (ν / 10) (t + 1)  ⊢ t + 1 < s + 1 ∧ z.1 = -(sg ν + lv (ν / 10) (t + 1)) -/ omega⟩

def ruin (m a ν : ℕ) : ℝ := if ∃ t < m, lv ν t + a ≤ 0 then 1 else 0

lemma avg_ruin (n m a : ℕ) : avg (10 ^ (n + m)) (ruin m a) ≤ (3 / 7) ^ a := by
  induction m generalizing a with
  --> ⊢ avg (10 ^ (n + 0)) (ruin 0 a) ≤ (3 / 7) ^ a
  | zero => simp [avg, ruin]; /-> ⊢ 0 ≤ (3 / 7) ^ a -/ positivity
  | succ m ih =>
    --> ih : ∀ (a : ℕ), avg (10 ^ (n + m)) (ruin m a) ≤ (3 / 7) ^ a
    --> ⊢ avg (10 ^ (n + (m + 1))) (ruin (m + 1) a) ≤ (3 / 7) ^ a
    obtain _ | a := a
    --> ⊢ avg (10 ^ (n + (m + 1))) (ruin (m + 1) 0) ≤ (3 / 7) ^ 0
    · exact (avg_mono fun _ _ => by unfold ruin; split_ifs <;> simp).trans (avg_const (by positivity) _).le
    --> ⊢ avg (10 ^ (n + (m + 1))) (ruin (m + 1) (a + 1)) ≤ (3 / 7) ^ (a + 1)
    have h (ν) : ruin (m + 1) (a + 1) ν = if 3 ≤ ν % 10 then ruin m (a + 2) (ν / 10) else ruin m a (ν / 10) := by
      by_cases h : 3 ≤ ν % 10 <;> simp only [ruin, Nat.exists_lt_succ_left, lv_succ, sg, h, if_true, if_false] <;>
        exact if_congr ((or_iff_right (by simp [lv])).trans (exists_congr fun t => by omega)) rfl rfl
    rw [funext h, ← add_assoc, pow_succ', avg_split _ _ fun q u => if 3 ≤ u then ruin m (a + 2) q else ruin m a q,
      avg_congr (g := fun q => 7 / 10 * ruin m (a + 2) q + 3 / 10 * ruin m a q)
        fun q _ => by simp [avg, sum_range_succ]; ring, avg_add, avg_smul, avg_smul]
    --> ⊢ 7 / 10 * avg (10 ^ (n + m)) (ruin m (a + 2)) + 3 / 10 * avg (10 ^ (n + m)) (ruin m a) ≤ (3 / 7) ^ (a + 1)
    grw [ih, ih]; apply le_of_eq; /-> ⊢ 7 / 10 * (3 / 7) ^ (a + 2) + 3 / 10 * (3 / 7) ^ a = (3 / 7) ^ (a + 1) -/ ring

def bad (s ν : ℕ) : ℝ := ∑ k ∈ range 37, ruin s 33 (ν / 10 ^ (16 * k))

lemma avg_bad (n s : ℕ) : avg (10 ^ (n + 592 + s)) (bad s) ≤ 37 * (3 / 7) ^ 33 := by
  refine (avg_sum _ _ _).trans_le ((sum_le_sum (g := fun _ => (3 / 7) ^ 33) fun k hk => ?_).trans (by simp))
  --> k : ℕ;  hk : k ∈ range 37
  --> ⊢ (avg (10 ^ (n + 592 + s)) fun u => ruin s 33 (u / 10 ^ (16 * k))) ≤ (3 / 7) ^ 33
  rw [mem_range] at hk
  --> hk : k < 37
  rw [show n + 592 + s = 16 * k + (n + 592 - 16 * k + s) by omega, pow_add, avg_split _ _ fun q _ => ruin s 33 q]
  --> ⊢ (avg (10 ^ (n + 592 - 16 * k + s)) fun q => avg (10 ^ (16 * k)) fun x => ruin s 33 q) ≤ (3 / 7) ^ 33
  simpa [avg_const] using avg_ruin _ s 33

def Good (s ν : ℕ) : Prop := ∀ k < 37, ∀ t < s, lv ν (16 * k) < lv ν (16 * k + t) + 33

lemma bad_spec (s ν : ℕ) : 0 ≤ bad s ν ∧ (Good s ν ∨ 1 ≤ bad s ν) := by
  have h (k) (_ : k ∈ range 37) : 0 ≤ ruin s 33 (ν / 10 ^ (16 * k)) := by unfold ruin; /-> ⊢ 0 ≤ if ∃ t < s, lv (ν / 10 ^ (16 * k)) t + ↑33 ≤ 0 then 1 else 0 -/ positivity
  refine ⟨sum_nonneg h, or_iff_not_imp_right.2 fun hb k hk t ht => not_le.1 fun e => hb ?_⟩
  --> hb : ¬1 ≤ bad s ν;  k : ℕ;  hk : k < 37;  t : ℕ;  ht : t < s
  --> e : lv ν (16 * k + t) + 33 ≤ lv ν (16 * k)  ⊢ 1 ≤ bad s ν
  rw [lv_add] at e
  --> e : lv ν (16 * k) + lv (ν / 10 ^ (16 * k)) t + 33 ≤ lv ν (16 * k)
  exact (if_pos ⟨t, ht, by omega⟩).ge.trans (single_le_sum h (mem_range.2 hk))

def CutInv (L : ℕ → ℤ) (n c a : ℕ) : Prop :=
  (c ≤ n ∧ (a ≤ 64 → c = n) ∧ a + L c ≤ 64 + L n) ∧ ∀ t, c < t → t ≤ n → L c < L t

def later (c n s : ℕ) : ℕ := max c ((s / 4096 % 8 + 7) / 8 * (n + s / 4096 % 8))

lemma later_eq (c n s : ℕ) : later c n s = if s / 4096 % 8 = 0 then c else max c (n + s / 4096 % 8) := by
  unfold later; split_ifs with h
  --> h : s / 4096 % 8 = 0  ⊢ max c ((s / 4096 % 8 + 7) / 8 * (n + s / 4096 % 8)) = c
  · simp [h]
  --> h : ¬s / 4096 % 8 = 0
  --> ⊢ max c ((s / 4096 % 8 + 7) / 8 * (n + s / 4096 % 8)) = max c (n + s / 4096 % 8)
  · rw [show (s / 4096 % 8 + 7) / 8 = 1 by omega, one_mul]

lemma cut1_inv {L : ℕ → ℤ} {n c s up : ℕ} (j : ℕ) (hj : j < 4 ∧ up < 2 ∧ L (n + (j + 1)) = L (n + j) + 2 * up - 1)
    (h : CutInv L (n + j) (later c n s) (s / 32 % 128)) :
    CutInv L (n + (j + 1)) (later c n (cut1 s up (j + 1))) (cut1 s up (j + 1) / 32 % 128) := by
  obtain ⟨h, h'⟩ := h
  --> h : later c n s ≤ n + j ∧ (s / 32 % 128 ≤ 64 → later c n s = n + j) ∧ ↑(s / 32 % 128) + L (later c n s) ≤ 64 + L (n + j)
  --> h' : ∀ (t : ℕ), later c n s < t → t ≤ n + j → L (later c n s) < L t
  have : c ≤ later c n s := le_max_left _ _
  unfold cut1; extract_lets a b
  --> a b : ℕ
  --> ⊢ CutInv L (n + (j + 1)) (later c n (if a ≤ 64 then (j + 1) * 4096 + min a (64 - b) * 32 + b else s / 4096 * 4096 + a * 32 + b)) ((if a ≤ 64 then (j + 1) * 4096 + min a (64 - b) * 32 + b else s / 4096 * 4096 + a * 32 + b) / 32 % 128)
  have ha : a ≤ 127 ∧ a ≤ s / 32 % 128 + 2 * up - 1 ∧ b ≤ 31 := by omega
  clear_value a b
  split_ifs
  --> h✝ : a ≤ 64  ⊢ CutInv L (n + (j + 1)) (later c n (… + b)) ((… + b) / 32 % 128)
  · rw [show later c n _ = n + (j + 1) by rw [later_eq]; /-> ⊢ (if … / 4096 % 8 = 0 then c else max c (n + ((j + 1) * 4096 + min a (64 - b) * 32 + b) / 4096 % 8)) = n + (j + 1) -/ split_ifs <;> omega]
    --> ⊢ CutInv L (n + (j + 1)) (n + (j + 1)) (((j + 1) * 4096 + min a (64 - b) * 32 + b) / 32 % 128)
    exact ⟨by omega, by omega⟩
  --> h✝ : ¬a ≤ 64
  --> ⊢ CutInv L (n + (j + 1)) (later c n (s / 4096 * 4096 + a * 32 + b)) ((s / 4096 * 4096 + a * 32 + b) / 32 % 128)
  · rw [show later c n _ = later c n s by unfold later; /-> ⊢ max c (((s / 4096 * 4096 + a * 32 + b) / 4096 % 8 + 7) / 8 * (n + (s / 4096 * 4096 + a * 32 + b) / 4096 % 8)) = max c ((s / 4096 % 8 + 7) / 8 * (n + s / 4096 % 8)) -/ rw [show (s / 4096 * 4096 + a * 32 + b) / 4096 = s / 4096 by omega]]
    --> ⊢ CutInv L (n + (j + 1)) (later c n s) ((s / 4096 * 4096 + a * 32 + b) / 32 % 128)
    refine ⟨by omega, fun t h1 h2 => ?_⟩
    --> t : ℕ;  h1 : later c n s < t;  h2 : t ≤ n + (j + 1)  ⊢ L (later c n s) < L t
    rcases h2.eq_or_lt with rfl | h2
    --> h1 : later c n s < n + (j + 1);  h2 : n + (j + 1) ≤ n + (j + 1)  ⊢ L (later c n s) < L (n + (j + 1))
    · omega
    --> h2 : t < n + (j + 1)
    · exact h' t h1 (by omega)

lemma signs_spec (v : ℕ) : (signs (v % 10000) < 512 ∧ signs (v % 10000) % 32 ≤ 4 ∧ lv v 4 = 4 - 2 * (signs (v % 10000) % 32 : ℕ)) ∧ ∀ j < 4,
    sg (v / 10 ^ j) = 2 * (signs (v % 10000) / 32 / 2 ^ j % 2 : ℕ) - 1 ∧ 0 ≤ lv v (j + 1) + (signs (v % 10000) % 32 : ℕ) := by
  have h0 : v % 10000 % 10 = v % 10 := by omega
  have h1 : v % 10000 / 10 % 10 = v / 10 % 10 := by omega
  have h2 : v % 10000 / 100 % 10 = v / 100 % 10 := by omega
  have h3 : v % 10000 / 1000 % 10 = v / 1000 % 10 := by omega
  simp only [Nat.forall_lt_succ_right, lv, signs, sg, sum_range_succ, Nat.reducePow, Nat.div_one, h0, h1, h2, h3,
    Nat.not_lt_zero, false_imp_iff, sum_range_zero]
  split_ifs <;> simp

lemma cut4_inv {ν n c s : ℕ} (h : CutInv (lv ν) n c (s / 32 % 128)) {t : ℕ}
    (ht : t = cut4 (s % 4096 * 16 + signs (ν / 10 ^ n % 10000) / 32)) :
    CutInv (lv ν) (n + 4) (later c n t) (t / 32 % 128) := by
  obtain ⟨⟨hp, -⟩, hs⟩ := signs_spec (ν / 10 ^ n)
  --> hs : ∀ j < 4, sg (ν / 10 ^ n / 10 ^ j) = 2 * ↑(signs (ν / 10 ^ n % 10000) / 32 / 2 ^ j % 2) - 1 ∧ 0 ≤ lv (ν / 10 ^ n) (j + 1) + ↑(signs (ν / 10 ^ n % 10000) % 32)
  --> hp : signs (ν / 10 ^ n % 10000) < 512
  generalize signs _ = p at *
  --> p : ℕ;  ht : t = cut4 (s % 4096 * 16 + p / 32)
  --> hs : ∀ j < 4, sg (ν / 10 ^ n / 10 ^ j) = 2 * ↑(p / 32 / 2 ^ j % 2) - 1 ∧ 0 ≤ lv (ν / 10 ^ n) (j + 1) + ↑(p % 32)
  --> hp : p < 512
  have e (j) (hj : j < 4) : lv ν (n + (j + 1)) = lv ν (n + j) + (2 * (p / 32 / 2 ^ j % 2 : ℕ) - 1) := by
    rw [← (hs j hj).1, lv_add, lv_add ν, add_assoc]; /-> ⊢ lv ν n + lv (ν / 10 ^ n) (j + 1) = lv ν n + (lv (ν / 10 ^ n) j + sg (ν / 10 ^ n / 10 ^ j)) -/ exact congrArg _ (sum_range_succ _ _)
  rw [ht, cut4]
  refine cut1_inv 3 (by have := e 3; omega) (cut1_inv 2 (by have := e 2; omega) (cut1_inv 1 (by have := e 1; /-> this : 1 < 4 → lv ν (n + (1 + 1)) = lv ν (n + 1) + (2 * ↑(p / 32 / 2 ^ 1 % 2) - 1)  ⊢ 1 < 4 ∧ (s % 4096 * 16 + p / 32) / 2 % 2 < 2 ∧ lv ν (n + (1 + 1)) = lv ν (n + 1) + 2 * ↑((s % 4096 * 16 + p / 32) / 2 % 2) - 1 -/ omega)
    (cut1_inv 0 (by have := e 0; omega) ?_)))
  --> ⊢ CutInv (lv ν) (n + 0) (later c n ((s % 4096 * 16 + p / 32) / 16)) ((s % 4096 * 16 + p / 32) / 16 / 32 % 128)
  rwa [later_eq, if_pos (by omega), show (s % 4096 * 16 + p / 32) / 16 / 32 % 128 = s / 32 % 128 by omega]

lemma cut_fast {ν n c a : ℕ} (h : CutInv (lv ν) n c a) (ha : 64 + signs (ν / 10 ^ n % 10000) % 32 < a) :
    CutInv (lv ν) (n + 4) c (a + 4 - 2 * (signs (ν / 10 ^ n % 10000) % 32)) := by
  obtain ⟨hp, hs⟩ := signs_spec (ν / 10 ^ n)
  --> hp : signs (ν / 10 ^ n % 10000) < 512 ∧ signs (ν / 10 ^ n % 10000) % 32 ≤ 4 ∧ lv (ν / 10 ^ n) 4 = 4 - 2 * ↑(signs (ν / 10 ^ n % 10000) % 32)
  --> hs : ∀ j < 4, sg (ν / 10 ^ n / 10 ^ j) = 2 * ↑(signs (ν / 10 ^ n % 10000) / 32 / 2 ^ j % 2) - 1 ∧ 0 ≤ lv (ν / 10 ^ n) (j + 1) + ↑(signs (ν / 10 ^ n % 10000) % 32)
  obtain ⟨h, h'⟩ := h
  --> h : c ≤ n ∧ (a ≤ 64 → c = n) ∧ ↑a + lv ν c ≤ 64 + lv ν n
  --> h' : ∀ (t : ℕ), c < t → t ≤ n → lv ν c < lv ν t
  refine ⟨by rw [lv_add]; omega, fun t h1 h2 => (le_or_gt t n).elim (h' t h1) fun h3 => ?_⟩
  --> t : ℕ;  h1 : c < t;  h2 : t ≤ n + 4;  h3 : n < t  ⊢ lv ν c < lv ν t
  obtain ⟨j, rfl⟩ := Nat.exists_eq_add_of_lt h3
  --> j : ℕ;  h1 : c < n + j + 1;  h2 : n + j + 1 ≤ n + 4;  h3 : n < n + j + 1  ⊢ lv ν c < lv ν (n + j + 1)
  have := (hs j (by omega)).2
  --> this : 0 ≤ lv (ν / 10 ^ n) (j + 1) + ↑(signs (ν / 10 ^ n % 10000) % 32)
  rw [add_assoc, lv_add]; /-> ⊢ lv ν c < lv ν n + lv (ν / 10 ^ n) (j + 1) -/ omega

def Words (d : Draw) (ν : ℕ) : Prop := ∀ k < 37, randint d (2 * k) 10000000000000000 = ν / 10 ^ (16 * k) % 10 ^ 16

lemma cut_step {d : Draw} {ν k s : ℕ} (hd : Words d ν) (f : ℕ) (hk : k < 36) (hs : s / 32 % 128 < 97)
    (h : CutInv (lv ν) (16 * k) (s / 4096) (s / 32 % 128)) : ∃ t, CutInv (lv ν) (16 * (k + 1)) (t / 4096) (t / 32 % 128) ∧
    cut d f k s = if 97 ≤ t / 32 % 128 then t / 4096 + 1 else if f = 0 then 0 else cut d (f - 1) (k + 1) t := by
  rw [cut.eq_def d f k s]
  extract_lets r _ p1 _ p2 _ p3 _ p4 _ s1 _ s2 _ s3 _ s4 slow down t
  --> r : ℕ;  get12✝ : ℕ → ℕ → ℕ → ℕ → ℕ → ℕ;  p1 : ℕ;  get13✝ : ℕ → ℕ → ℕ → ℕ → ℕ → ℕ;  p2 : ℕ
  --> get14✝ : ℕ → ℕ → ℕ → ℕ → ℕ → ℕ;  p3 : ℕ;  get15✝ : ℕ → ℕ → ℕ → ℕ → ℕ → ℕ;  p4 : ℕ
  --> get16✝ : ℕ → ℕ → ℕ → ℕ → ℕ → ℕ;  s1 : ℕ;  get17✝ : ℕ → ℕ → ℕ → ℕ → ℕ → ℕ;  s2 : ℕ
  --> get18✝ : ℕ → ℕ → ℕ → ℕ → ℕ → ℕ;  s3 : ℕ;  get19✝ : ℕ → ℕ → ℕ → ℕ → ℕ → ℕ;  s4 slow down t : ℕ
  --> ⊢ ∃ t_1, CutInv (lv ν) (16 * (k + 1)) (t_1 / 4096) (t_1 / 32 % 128) ∧ (if 97 ≤ t / 32 % 128 then t / 4096 + 1 else …) = if 97 ≤ t_1 / 32 % 128 then t_1 / 4096 + 1 else if f = 0 then 0 else cut d (f - 1) (k + 1) t_1
  refine ⟨t, ?_, rfl⟩
  --> ⊢ CutInv (lv ν) (16 * (k + 1)) (t / 4096) (t / 32 % 128)
  have hr : r = _ := hd k (by omega)
  --> hr : r = ν / 10 ^ (16 * k) % 10 ^ 16
  have e1 : p1 = signs (ν / 10 ^ (16 * k) % 10000) := congrArg signs (by omega)
  have e2 : p2 = signs (ν / 10 ^ (16 * k + 4) % 10000) :=
    congrArg signs (by simp only [pow_add, ← Nat.div_div_eq_div_mul]; /-> ⊢ r / 10000 % 10000 = ν / 10 ^ (16 * k) / 10 ^ 4 % 10000 -/ omega)
  have e3 : p3 = signs (ν / 10 ^ (16 * k + 4 + 4) % 10000) :=
    congrArg signs (by simp only [pow_add, ← Nat.div_div_eq_div_mul]; /-> ⊢ r / 100000000 % 10000 = ν / 10 ^ (16 * k) / 10 ^ 4 / 10 ^ 4 % 10000 -/ omega)
  have e4 : p4 = signs (ν / 10 ^ (16 * k + 4 + 4 + 4) % 10000) :=
    congrArg signs (by simp only [pow_add, ← Nat.div_div_eq_div_mul]; /-> ⊢ r / 1000000000000 = ν / 10 ^ (16 * k) / 10 ^ 4 / 10 ^ 4 / 10 ^ 4 % 10000 -/ omega)
  clear hr
  unfold t; split_ifs with hc
  --> hc : s / 32 % 128 ≤ 64 + down  ⊢ CutInv (lv ν) (16 * (k + 1)) (slow / 4096) (slow / 32 % 128)
  · unfold slow
    have := cut4_inv (cut4_inv (cut4_inv (cut4_inv h (t := s1) (e1 ▸ rfl)) (t := s2) (e2 ▸ rfl)) (t := s3) (e3 ▸ rfl))
      (t := s4) (e4 ▸ rfl)
    --> this : CutInv (lv ν) (16 * k + 4 + 4 + 4 + 4) (later (later (later (later (s / 4096) (16 * k) s1) (16 * k + 4) s2) (16 * k + 4 + 4) s3) (16 * k + 4 + 4 + 4) s4) (s4 / 32 % 128)
    --> ⊢ (long)
    have e (x : ℕ) : (x * 4096 + s4 % 4096) / 4096 = x ∧ (x * 4096 + s4 % 4096) / 32 % 128 = s4 / 32 % 128 := by omega
    rw [(e _).1, (e _).2, Nat.mod_eq_of_lt (by omega : k < 256)]; /-> ⊢ CutInv (lv ν) (16 * (k + 1)) (max (max (max (max (s / 4096) ((s1 / 4096 % 8 + 7) / 8 * (16 * k + s1 / 4096 % 8))) ((s2 / 4096 % 8 + 7) / 8 * (16 * k + 4 + s2 / 4096 % 8))) ((s3 / 4096 % 8 + 7) / 8 * (16 * k + 8 + s3 / 4096 % 8))) ((s4 / 4096 % 8 + 7) / 8 * (16 * k + 12 + s4 / 4096 % 8))) (s4 / 32 % 128) -/ exact this
  --> hc : ¬s / 32 % 128 ≤ 64 + down
  --> ⊢ CutInv (lv ν) (16 * (k + 1)) ((s / 32 * 32 + 512 - 64 * down + min (deeper s p1 p2 p3 p4) 31) / 4096) ((s / 32 * 32 + 512 - 64 * down + min (deeper s p1 p2 p3 p4) 31) / 32 % 128)
  · have b {p v} (e : p = signs (v % 10000)) : p % 32 ≤ 4 := e ▸ (signs_spec v).1.2.1
    have := b e1; have := b e2; have := b e3; have := b e4
    --> this✝² : p1 % 32 ≤ 4;  this✝¹ : p2 % 32 ≤ 4;  this✝ : p3 % 32 ≤ 4;  this : p4 % 32 ≤ 4
    have : down = p1 % 32 + p2 % 32 + p3 % 32 + p4 % 32 := by omega
    have e : (s / 32 * 32 + 512 - 64 * down + min (deeper s p1 p2 p3 p4) 31) / 32 =
        128 * (s / 4096) + (s / 32 % 128 + 16 - 2 * down) := by clear_value down; clear * - hc; omega
    have l : s / 32 % 128 + 16 - 2 * down < 128 := by omega
    rw [← Nat.div_div_eq_div_mul _ 32 128, e, Nat.mul_add_mod, Nat.mul_add_div (by simp), Nat.mod_eq_of_lt l, Nat.div_eq_of_lt l]
    --> ⊢ CutInv (lv ν) (16 * (k + 1)) (s / 4096 + 0) (s / 32 % 128 + 16 - 2 * down)
    clear e l
    convert cut_fast (cut_fast (cut_fast (cut_fast h ?_) ?_) ?_) ?_ using 1 <;>
      (try simp only [← e1, ← e2, ← e3, ← e4]) <;> omega

lemma cut_spec {d : Draw} {ν k s f n c : ℕ} (hd : Words d ν) (hg : Good n ν) (hk : k + f < 36) (hs : s / 32 % 128 < 97)
    (h : CutInv (lv ν) (16 * k) (s / 4096) (s / 32 % 128)) (e : cut d f k s = c + 1) :
    c ≤ 576 ∧ ∀ z ∈ env (n - c) (ν / 10 ^ c), z.1 < 0 := by
  induction f using Nat.strong_induction_on generalizing k s with | _ f ih
  --> ih : ∀ m < f, ∀ {k s : ℕ}, k + m < 36 → s / 32 % 128 < 97 → CutInv (lv ν) (16 * k) (s / 4096) (s / 32 % 128) → cut d m k s = c + 1 → c ≤ 576 ∧ ∀ z ∈ env (n - c) (ν / 10 ^ c), z.1 < 0
  obtain ⟨t, h, e'⟩ := cut_step hd f (by omega) hs h
  --> t : ℕ;  h : CutInv (lv ν) (16 * (k + 1)) (t / 4096) (t / 32 % 128)
  --> e' : cut d f k s = if 97 ≤ t / 32 % 128 then t / 4096 + 1 else if f = 0 then 0 else cut d (f - 1) (k + 1) t
  rw [e'] at e; split_ifs at e with h1 h2
  --> h1 : 97 ≤ t / 32 % 128;  e : t / 4096 + 1 = c + 1
  · obtain ⟨h, h'⟩ := Nat.succ_injective e ▸ h
    --> h : c ≤ 16 * (k + 1) ∧ (t / 32 % 128 ≤ 64 → c = 16 * (k + 1)) ∧ ↑(t / 32 % 128) + lv ν c ≤ 64 + lv ν (16 * (k + 1))
    --> h' : ∀ (t : ℕ), c < t → t ≤ 16 * (k + 1) → lv ν c < lv ν t
    refine ⟨by omega, fun z hz => ?_⟩
    --> z : Site;  hz : z ∈ env (n - c) (ν / 10 ^ c)
    obtain ⟨j, hj, hz⟩ := mem_env hz
    --> j : ℕ;  hj : j < n - c;  hz : z.1 = -lv (ν / 10 ^ c) (j + 1)
    have := lv_add ν c (j + 1)
    --> this : lv ν (c + (j + 1)) = lv ν c + lv (ν / 10 ^ c) (j + 1)
    rcases le_total (c + (j + 1)) (16 * (k + 1)) with l | l
    --> l : c + (j + 1) ≤ 16 * (k + 1)
    · have := h' _ (by omega) l; /-> this : lv ν c < lv ν (c + (j + 1)) -/ omega
    --> l : 16 * (k + 1) ≤ c + (j + 1)
    · have := hg (k + 1) (by omega) (c + (j + 1) - 16 * (k + 1)) (by omega)
      --> this : lv ν (16 * (k + 1)) < lv ν (16 * (k + 1) + (c + (j + 1) - 16 * (k + 1))) + 33
      rw [Nat.add_sub_cancel' l] at this; /-> this : lv ν (16 * (k + 1)) < lv ν (c + (j + 1)) + 33 -/ omega
  --> h1 : ¬97 ≤ t / 32 % 128;  h2 : ¬f = 0;  e : cut d (f - 1) (k + 1) t = c + 1
  · exact ih _ (by omega) (by omega) (by omega) h e

end
end ERW
/-! Polynomial identities, checked at a random point modulo a random prime. -/
namespace ERW
noncomputable section
open Finset Chance Numerics
set_option maxHeartbeats 200000

open MeasureTheory
open MvPolynomial hiding funext
attribute [local irreducible] factors

def dc (x : ℕ) : Site := (x / 256, x % 256)
def xs (ω : Env) (j : ℕ) : ℤ := if dc j - (64, 64) ∈ ω then 1 else 0
def xi (d : Draw) (j : ℕ) : ℕ := randint d j 549755813888

lemma avg_point (B a : ℕ) {c : ℝ} (h : 0 ≤ c) : avg B (fun u => (if u = a then 1 else 0) * c) ≤ c / B := by
  simp only [avg, ite_mul, zero_mul, one_mul, sum_ite_eq']; gcongr; /-> ⊢ (if a ∈ range B then c else 0) ≤ c -/ split_ifs <;> simp [h]

lemma up_point {p n : ℕ} (hp : 2 ^ 39 ≤ p) (x : Fin n → ZMod p) :
    Up (fun d => if ∀ i : Fin n, xi d i = x i then 1 else 0) (1 / 549755813888 ^ n) := by
  induction n with
  --> x : Fin 0 → ZMod p
  --> ⊢ Up (fun d => if ∀ (i : Fin 0), ↑(xi d ↑i) = x i then 1 else 0) (1 / 549755813888 ^ 0)
  | zero => simpa using Up.const 1
  | succ n ih =>
    --> ih : ∀ (x : Fin n → ZMod p), Up (fun d => if ∀ (i : Fin n), ↑(xi d ↑i) = x i then 1 else 0) (1 / 549755813888 ^ n)
    --> x : Fin (n + 1) → ZMod p
    --> ⊢ Up (fun d => if ∀ (i : Fin (n + 1)), ↑(xi d ↑i) = x i then 1 else 0) (1 / 549755813888 ^ (n + 1))
    refine (Up.step (n := 549755813888) (by simp) fun u _ => (ih (x ·.succ)).smul (c := if u = (x 0).val then 1 else 0) (by positivity)).mono
      (fun d => ?_) ((avg_point _ _ (by positivity)).trans_eq (by rw [pow_succ, div_div, Nat.cast_ofNat]))
    --> d : Draw
    --> ⊢ (if … then 1 else 0) ≤ (if randint d 0 549755813888 = (x 0).val then 1 else 0) * if ∀ (i : Fin n), ↑(xi (re (fun x => x + 1) d) ↑i) = x i.succ then 1 else 0
    by_cases h : ∀ i : Fin (n + 1), xi d i = x i
    --> h : ∀ (i : Fin (n + 1)), ↑(xi d ↑i) = x i
    · simp [← h, xi, Nat.mod_eq_of_lt ((randint_lt d 0 (n := 549755813888) (by simp)).trans_le hp)]
    --> h : ¬∀ (i : Fin (n + 1)), ↑(xi d ↑i) = x i
    · rw [if_neg h]; /-> ⊢ 0 ≤ (if randint d 0 549755813888 = (x 0).val then 1 else 0) * if ∀ (i : Fin n), ↑(xi (re (fun x => x + 1) d) ↑i) = x i.succ then 1 else 0 -/ positivity

/-- Schwartz–Zippel. -/
lemma up_zero {p : ℕ} [Fact p.Prime] (hp : 2 ^ 39 ≤ p) {P : MvPolynomial ℕ (ZMod p)} (h0 : P ≠ 0) :
    Up (fun d => if eval (fun j => (xi d j : ZMod p)) P = 0 then 1 else 0) (P.totalDegree / 549755813888) := by
  obtain ⟨n, hn⟩ := P.vars.exists_nat_subset_range
  --> n : ℕ;  hn : P.vars ⊆ range n
  obtain ⟨q, rfl⟩ := exists_rename_eq_of_vars_subset_range P (Fin.val (n := n)) Fin.val_injective
    fun j hj => ⟨⟨j, mem_range.1 (hn hj)⟩, rfl⟩
  --> q : MvPolynomial (Fin n) (ZMod p);  h0 : (rename Fin.val) q ≠ 0
  --> hn : ((rename Fin.val) q).vars ⊆ range n
  --> ⊢ Up (fun d => if (eval fun j => ↑(xi d j)) ((rename Fin.val) q) = 0 then 1 else 0) (↑((rename Fin.val) q).totalDegree / 549755813888)
  have hq : q.totalDegree ≤ (rename Fin.val q).totalDegree := by
    refine Finset.sup_le fun m hm => le_trans ?_ (le_totalDegree (s := m.mapDomain Fin.val) ?_)
    --> m : Fin n →₀ ℕ;  hm : m ∈ q.support
    --> ⊢ (m.sum fun x e => e) ≤ (Finsupp.mapDomain Fin.val m).sum fun x e => e
    · rw [Finsupp.sum_mapDomain_index_inj Fin.val_injective]
    --> m : Fin n →₀ ℕ;  hm : m ∈ q.support  ⊢ Finsupp.mapDomain Fin.val m ∈ ((rename Fin.val) q).support
    · rwa [mem_support_iff, coeff_rename_mapDomain _ Fin.val_injective, ← mem_support_iff]
  have ex (B) (h : B ≤ p) : ∃ S : Finset (ZMod p), #S = B ∧ ∀ u < B, ↑u ∈ S :=
    ⟨(range B).image Nat.cast, (card_image_of_injOn ((CharP.natCast_injOn_Iio _ p).mono (by simpa))).trans (card_range B),
      fun u hu => mem_image_of_mem _ (mem_range.2 hu)⟩
  obtain ⟨S, s1, s2⟩ := ex 549755813888 hp
  --> S : Finset (ZMod p);  s1 : #S = 549755813888;  s2 : ∀ u < 549755813888, ↑u ∈ S
  have sz := (NNRat.cast_le (K := ℝ)).2 (schwartz_zippel_totalDegree (p := q) (by rintro rfl; simp at h0) S)
  --> sz : ↑(↑(#({f ∈ Fintype.piFinset fun x => S | (eval f) q = 0})) / ↑(#S) ^ n) ≤ ↑(↑q.totalDegree / ↑(#S))
  push_cast [s1] at sz
  --> sz : ↑(#({f ∈ Fintype.piFinset fun x => S | (eval f) q = 0})) / 549755813888 ^ n ≤ ↑q.totalDegree / 549755813888
  refine (Up.sum (s := {x ∈ Fintype.piFinset fun _ => S | eval x q = 0}) fun x _ => up_point hp x).mono (fun d => ?_) ?_
  --> d : Draw
  --> ⊢ (if … then 1 else 0) ≤ ∑ i ∈ Fintype.piFinset fun x => S with (eval i) q = 0, if ∀ (i_1 : Fin n), ↑(xi d ↑i_1) = i i_1 then 1 else 0
  · simp only [← _root_.funext_iff, sum_ite_eq, eval_rename, Function.comp_def]
    --> ⊢ (if (eval fun x => ↑(xi d ↑x)) q = 0 then 1 else 0) ≤ if (fun x => ↑(xi d ↑x)) ∈ {x ∈ Fintype.piFinset fun x => S | (eval x) q = 0} then 1 else 0
    simp [xi, s2, randint_lt]; /-> ⊢ (if (eval fun x => ↑(randint d (↑x) 549755813888)) q = 0 then 1 else 0) ≤ if (eval fun x => ↑(randint d (↑x) 549755813888)) q = 0 then 1 else 0 -/ exact le_of_eq (by congr)
  --> ⊢ ∑ i ∈ Fintype.piFinset fun x => S with (eval i) q = 0, 1 / 549755813888 ^ n ≤ ↑((rename Fin.val) q).totalDegree / 549755813888
  · rw [sum_const, nsmul_eq_mul, mul_one_div]; /-> ⊢ ↑(#({x ∈ Fintype.piFinset fun x => S | (eval x) q = 0})) / 549755813888 ^ n ≤ … -/ exact sz.trans (by gcongr)

/-- `n d p` and `F ω` are values of one polynomial modulo `p`, and `s` bounds its degree and size. -/
def Mod (s : ℕ) (n : Draw → ℕ → ℕ) (F : Env → ℤ) : Prop := (∀ ω, |F ω| ≤ 2 ^ s) ∧ ∀ p, 2 ^ 39 ≤ p →
  ∃ P : MvPolynomial ℕ (ZMod p), 4 * P.totalDegree ≤ s ∧ (∀ ω, F ω = eval (fun j => (xs ω j : ZMod p)) P) ∧ ∀ d, n d p = eval (fun j => (xi d j : ZMod p)) P

def dbl (p : ℕ) (f : ℕ → ℕ) (j : ℕ) : ℕ := f (j / 2) * pw (j % 2 * 21) % p
def times (X : ℕ → ℕ) (j y : ℕ) : ℕ := X (2 * j) * (y % 2097152) + X (2 * j + 1) * (y / 2097152)
def skel (p : ℕ) (X : ℕ → ℕ) : ℕ → ℕ → ℕ → ℕ
  | 0, _, y => y
  | n + 1, j, y => if j = 0 then y else mm p (X (j - 1)) (skel p X n (j - 1) y)

lemma halves {p : ℕ} (x : ZMod p) (y : ℕ) : x * (y % 2097152 : ℕ) + x * 2097152 * (y / 2097152 : ℕ) = x * y := by
  nth_rw 3 [← y.mod_add_div 2097152]; push_cast; /-> ⊢ x * ↑(y % 2097152) + x * 2097152 * ↑(y / 2097152) = x * (↑(y % 2097152) + 2097152 * ↑(y / 2097152)) -/ ring

namespace Mod
variable {s t : ℕ} {n m : Draw → ℕ → ℕ} {F G : Env → ℤ}
lemma mono (h : Mod s n F) (l : s ≤ t := by omega) : Mod t n F :=
  ⟨fun ω => (h.1 ω).trans (pow_le_pow_right₀ one_le_two l), fun p hp => (h.2 p hp).imp fun _ h => ⟨h.1.trans l, h.2⟩⟩
lemma congr (h : Mod s n F) (e : ∀ d p, 2 ^ 39 ≤ p → (m d p : ZMod p) = n d p) : Mod s m F :=
  ⟨h.1, fun p hp => by simpa only [e _ p hp] using h.2 p hp⟩
lemma eq (h : Mod s n F) (e : ∀ ω, F ω = G ω) (l : s ≤ t := by omega) : Mod t n G := funext e ▸ h.mono l
lemma int (c : ℤ) (h : |c| ≤ 2 ^ s) (e : ∀ d p, 2 ^ 39 ≤ p → (n d p : ZMod p) = c) : Mod s n fun _ => c :=
  ⟨fun _ => h, fun p hp => ⟨C (c : ZMod p), by rw [totalDegree_C]; omega, by simp [e _ p hp]⟩⟩
lemma const (s c : ℕ) (h : c ≤ 2 ^ s := by omega) : Mod s (fun _ _ => c) fun _ => c := int _ (mod_cast h) (by simp)
lemma neg1 : Mod 0 (fun _ p => p - 1) fun _ => -1 := int _ (by simp) fun _ p _ => by rw [Nat.cast_sub (by omega)]; /-> ⊢ ↑p - ↑1 = ↑(-1) -/ simp
lemma var (j : ℕ) : Mod 4 (fun d _ => xi d j) (xs · j) :=
  ⟨fun ω => by simp only [xs]; split_ifs <;> simp, fun p _ => have : Fact (1 < p) := ⟨by omega⟩; ⟨X j, by simp⟩⟩
lemma add' {r : ℕ} (a : Mod s n F) (b : Mod t m G) (l : s ≤ r ∧ t ≤ r) (h : ∀ ω, |F ω + G ω| ≤ 2 ^ r) :
    Mod r (fun d p => n d p + m d p) fun ω => F ω + G ω := by
  refine ⟨h, fun p hp => ?_⟩
  --> p : ℕ;  hp : 2 ^ 39 ≤ p
  --> ⊢ ∃ P, 4 * P.totalDegree ≤ r ∧ (∀ (ω : Env), ↑((fun ω => F ω + G ω) ω) = (eval fun j => ↑(xs ω j)) P) ∧ ∀ (d : Draw), ↑((fun d p => n d p + m d p) d p) = (eval fun j => ↑(xi d j)) P
  obtain ⟨⟨P, _, a⟩, Q, _, b⟩ := And.intro (a.2 p hp) (b.2 p hp)
  --> P : MvPolynomial ℕ (ZMod p);  left✝¹ : 4 * P.totalDegree ≤ s
  --> a : (∀ (ω : Env), ↑(F ω) = (eval fun j => ↑(xs ω j)) P) ∧ ∀ (d : Draw), ↑(n d p) = (eval fun j => ↑(xi d j)) P
  --> Q : MvPolynomial ℕ (ZMod p);  left✝ : 4 * Q.totalDegree ≤ t
  --> b : (∀ (ω : Env), ↑(G ω) = (eval fun j => ↑(xs ω j)) Q) ∧ ∀ (d : Draw), ↑(m d p) = (eval fun j => ↑(xi d j)) Q
  exact ⟨P + Q, by grw [totalDegree_add]; omega, by simp [a, b]⟩
lemma add (a : Mod s n F) (b : Mod t m G) : Mod (max s t + 1) (fun d p => n d p + m d p) fun ω => F ω + G ω :=
  a.add' b (by omega) fun ω => by grw [abs_add_le, (a.mono (t := max s t)).1, (b.mono (t := max s t)).1]; /-> ⊢ 2 ^ max s t + 2 ^ max s t ≤ 2 ^ (max s t + 1) -/ omega
lemma mul (a : Mod s n F) (b : Mod t m G) : Mod (s + t) (fun d p => n d p * m d p) fun ω => F ω * G ω := by
  refine ⟨fun ω => by grw [abs_mul, a.1, b.1, pow_add], fun p hp => ?_⟩
  --> p : ℕ;  hp : 2 ^ 39 ≤ p
  --> ⊢ ∃ P, 4 * P.totalDegree ≤ s + t ∧ (∀ (ω : Env), ↑((fun ω => F ω * G ω) ω) = (eval fun j => ↑(xs ω j)) P) ∧ ∀ (d : Draw), ↑((fun d p => n d p * m d p) d p) = (eval fun j => ↑(xi d j)) P
  obtain ⟨⟨P, _, a⟩, Q, _, b⟩ := And.intro (a.2 p hp) (b.2 p hp)
  --> P : MvPolynomial ℕ (ZMod p);  left✝¹ : 4 * P.totalDegree ≤ s
  --> a : (∀ (ω : Env), ↑(F ω) = (eval fun j => ↑(xs ω j)) P) ∧ ∀ (d : Draw), ↑(n d p) = (eval fun j => ↑(xi d j)) P
  --> Q : MvPolynomial ℕ (ZMod p);  left✝ : 4 * Q.totalDegree ≤ t
  --> b : (∀ (ω : Env), ↑(G ω) = (eval fun j => ↑(xs ω j)) Q) ∧ ∀ (d : Draw), ↑(m d p) = (eval fun j => ↑(xi d j)) Q
  exact ⟨P * Q, by grw [totalDegree_mul]; omega, by simp [a, b]⟩
lemma mod (a : Mod s n F) : Mod s (fun d p => n d p % p) F := a.congr (by simp)
lemma mm (a : Mod s n F) (b : Mod t m G) : Mod (s + t) (fun d p => mm p (n d p) (m d p)) fun ω => F ω * G ω :=
  (a.mul b).congr fun _ _ _ => by simp only [Numerics.mm, ZMod.natCast_mod, Nat.cast_add, Nat.cast_mul, Nat.cast_ofNat, halves]
lemma neg (a : Mod s n F) : Mod s (fun d p => Numerics.mm p (p - 1) (n d p)) fun ω => -F ω := by simpa using neg1.mm a
lemma times {X : Draw → ℕ → ℕ → ℕ} {j : ℕ} (a : Mod s (X · · j) F) (b : Mod t m G) :
    Mod (s + t) (fun d p => times (dbl p (X d p)) j (m d p)) fun ω => F ω * G ω :=
  (a.mul b).congr fun _ _ _ => by simp [ERW.times, dbl, pw, halves, Nat.mul_add_div]
lemma even {X : Draw → ℕ → ℕ → ℕ} {i j : ℕ} (a : Mod s (X · · j) F) (e : i = 2 * j) : Mod s (fun d p => dbl p (X d p) i) F :=
  a.congr (by simp [dbl, e, pw])
lemma ite (c : Prop) [Decidable c] (a : Mod s n F) (b : Mod t m G) :
    Mod (max s t) (fun d p => if c then n d p else m d p) fun ω => if c then F ω else G ω := by
  split_ifs; /-> h✝ : c  ⊢ Mod (max s t) (fun d p => n d p) fun ω => F ω -/ exacts [a.mono, b.mono]
lemma sum (t : ℕ) {k : ℕ} {n : ℕ → Draw → ℕ → ℕ} {F : ℕ → Env → ℤ} (h : ∀ i < k, Mod s (n i) (F i)) (l : k ≤ 2 ^ t) :
    Mod (t + s) (fun d p => ∑ i ∈ range k, n i d p) fun ω => ∑ i ∈ range k, F i ω := by
  induction k with
  --> h : ∀ i < 0, Mod s (n i) (F i);  l : 0 ≤ 2 ^ t
  --> ⊢ Mod (t + s) (fun d p => ∑ i ∈ range 0, n i d p) fun ω => ∑ i ∈ range 0, F i ω
  | zero => exact const _ 0 (Nat.zero_le _)
  | succ k ih =>
    --> ih : (∀ i < k, Mod s (n i) (F i)) → k ≤ 2 ^ t → Mod (t + s) (fun d p => ∑ i ∈ range k, n i d p) fun ω => ∑ i ∈ range k, F i ω
    --> h : ∀ i < k + 1, Mod s (n i) (F i);  l : k + 1 ≤ 2 ^ t
    --> ⊢ Mod (t + s) (fun d p => ∑ i ∈ range (k + 1), n i d p) fun ω => ∑ i ∈ range (k + 1), F i ω
    simp only [sum_range_succ]
    --> ⊢ Mod (t + s) (fun d p => ∑ i ∈ range k, n i d p + n k d p) fun ω => ∑ i ∈ range k, F i ω + F k ω
    refine (ih (fun i hi => h i (by omega)) (by omega)).add' (h k (by omega)) (by omega) fun ω => ?_
    --> ω : Env  ⊢ |∑ i ∈ range k, F i ω + F k ω| ≤ 2 ^ (t + s)
    grw [← sum_range_succ (F · ω), abs_sum_le_sum_abs, sum_le_sum fun i hi => (h i (mem_range.1 hi)).1 ω, sum_const, card_range, nsmul_eq_mul, l]
    --> ⊢ ↑(2 ^ t) * 2 ^ s ≤ 2 ^ (t + s)
    simp [pow_add]
lemma skel {X : Draw → ℕ → ℕ → ℕ} {x : Env → ℕ → ℤ} (a : Mod s n F) (h : ∀ j, Mod 4 (X · · j) (x · j)) {f k : ℕ} (l : k ≤ f) :
    Mod (4 * f + s) (fun d p => skel p (X d p) f k (n d p)) fun ω => (∏ j ∈ range k, x ω j) * F ω := by
  induction k generalizing f with
  --> l : 0 ≤ f
  --> ⊢ Mod (4 * f + s) (fun d p => ERW.skel p (X d p) f 0 (n d p)) fun ω => (∏ j ∈ range 0, x ω j) * F ω
  | zero => cases f <;> simpa [ERW.skel] using a.mono
  | succ k ih =>
    --> ih : ∀ {f : ℕ}, k ≤ f → Mod (4 * f + s) (fun d p => ERW.skel p (X d p) f k (n d p)) fun ω => (∏ j ∈ range k, x ω j) * F ω
    --> l : k + 1 ≤ f
    --> ⊢ Mod (4 * f + s) (fun d p => ERW.skel p (X d p) f (k + 1) (n d p)) fun ω => (∏ j ∈ range (k + 1), x ω j) * F ω
    obtain _ | f := f
    --> l : k + 1 ≤ 0
    --> ⊢ Mod (4 * 0 + s) (fun d p => ERW.skel p (X d p) 0 (k + 1) (n d p)) fun ω => (∏ j ∈ range (k + 1), x ω j) * F ω
    · omega
    --> l : k + 1 ≤ f + 1  ⊢ Mod (4 * (f + 1) + s) (fun d p => ERW.skel p (X d p) (f + 1) (k + 1) (n d p)) …
    simpa [ERW.skel, prod_range_succ_comm, mul_assoc] using ((h k).mm (@ih f (by omega))).mono
end Mod

lemma prime_spec (i : ℕ) : Measurable (prime · i) ∧ (∀ d, 2 ^ 39 ≤ prime d i ∧ prime d i < 2 ^ 42) ∧
    ∀ q, Up (fun d => if prime d i = q then 1 else 0) ((i + 1) / 1924145348608) := by
  let c (i d) := 549755813889 + 2 * randint (part d i) 0 1924145348608
  have c1 (i) : Measurable (c i) := by fun_prop
  have c2 (i d) : 2 ^ 39 ≤ c i d ∧ c i d < 2 ^ 42 := by have := @randint_lt (part d i) 0 1924145348608; unfold c; /-> this : 0 < 1924145348608 → randint (part d i) 0 1924145348608 < 1924145348608  ⊢ 2 ^ 39 ≤ 549755813889 + 2 * randint (part d i) 0 1924145348608 ∧ 549755813889 + 2 * randint (part d i) 0 1924145348608 < 2 ^ 42 -/ omega
  have c3 (i q) : Up (fun d => if c i d = q then 1 else 0) (1 / 1924145348608) :=
    ((Up.step (n := 1924145348608) (by simp) fun _ _ => Up.const _).part i).mono (h2 := avg_point _ ((q - 549755813889) / 2) zero_le_one)
      fun d => by unfold c; /-> q : ℕ;  d : Draw  ⊢ (if 549755813889 + 2 * randint (part d i) 0 1924145348608 = q then 1 else 0) ≤ (if randint (part d i) 0 1924145348608 = (q - 549755813889) / 2 then 1 else 0) * 1 -/ split_ifs <;> first | omega | simp
  have e (d i) : prime d i = if i = 0 then c i d else if factors (c i d) 999 = 0 ∧ factors (c i d) 2097152 = 0 then c i d else prime d (i - 1) := by
    rw [prime]
  clear_value c
  induction i with
  --> ⊢ (Measurable fun x => prime x 0) ∧ (∀ (d : Draw), 2 ^ 39 ≤ prime d 0 ∧ prime d 0 < 2 ^ 42) ∧ ∀ (q : ℕ), Up (fun d => if prime d 0 = q then 1 else 0) ((↑0 + 1) / 1924145348608)
  | zero => simp only [fun d => (e d 0).trans (if_pos rfl), Nat.cast_zero, zero_add]; /-> ⊢ (Measurable fun x => c 0 x) ∧ (∀ (d : Draw), 2 ^ 39 ≤ c 0 d ∧ c 0 d < 2 ^ 42) ∧ ∀ (q : ℕ), Up (fun d => if c 0 d = q then 1 else 0) (1 / 1924145348608) -/ exact ⟨c1 _, c2 _, c3 _⟩
  | succ i ih =>
    --> ih : (Measurable fun x => prime x i) ∧ (∀ (d : Draw), 2 ^ 39 ≤ prime d i ∧ prime d i < 2 ^ 42) ∧ ∀ (q : ℕ), Up (fun d => if prime d i = q then 1 else 0) ((↑i + 1) / 1924145348608)
    --> ⊢ (Measurable fun x => prime x (i + 1)) ∧ (∀ (d : Draw), 2 ^ 39 ≤ prime d (i + 1) ∧ prime d (i + 1) < 2 ^ 42) ∧ ∀ (q : ℕ), Up (fun d => if prime d (i + 1) = q then 1 else 0) ((↑(i + 1) + 1) / 1924145348608)
    simp only [e _ (i + 1), i.add_one_ne_zero, if_false, Nat.add_sub_cancel]
    refine ⟨.ite (c1 _ (.of_discrete (s := {n | factors n 999 = 0 ∧ factors n 2097152 = 0}))) (c1 _) ih.1, fun d => ?_,
      fun q => ((c3 (i + 1) q).add (ih.2.2 q)).mono (fun d => ?_) (by push_cast; /-> q : ℕ  ⊢ 1 / 1924145348608 + (↑i + 1) / 1924145348608 ≤ (↑i + 1 + 1) / 1924145348608 -/ linarith)⟩
    --> d : Draw
    --> ⊢ (2 ^ 39 ≤ if factors (c (i + 1) d) 999 = 0 ∧ factors (c (i + 1) d) 2097152 = 0 then c (i + 1) d else prime d i) ∧ (if factors (c (i + 1) d) 999 = 0 ∧ factors (c (i + 1) d) 2097152 = 0 then c (i + 1) d else prime d i) < 2 ^ 42
    · split; /-> h✝ : factors (c (i + 1) d) 999 = 0 ∧ factors (c (i + 1) d) 2097152 = 0  ⊢ 2 ^ 39 ≤ c (i + 1) d ∧ c (i + 1) d < 2 ^ 42 -/ exacts [c2 .., ih.2.1 d]
    --> q : ℕ;  d : Draw
    --> ⊢ (if (if factors (c (i + 1) d) 999 = 0 ∧ factors (c (i + 1) d) 2097152 = 0 then c (i + 1) d else prime d i) = q then 1 else 0) ≤ (if c (i + 1) d = q then 1 else 0) + if prime d i = q then 1 else 0
    · split_ifs <;> simp

def pr (d : Draw) : ℕ := prime (part (part d 0) 1) 149
def px (d : Draw) : Draw := part (part d 0) 0

theorem Mod.sure {n m : Draw → ℕ → ℕ} {F G : Env → ℤ} {P : Draw → Prop} (a : Mod 427 n F) (b : Mod 427 m G) (h : 1 / 10 ^ 9 < law.real {d | P d})
    (hP : ∀ d, P d → factors (pr d) 2097152 = 0 ∧ (n (px d) (pr d) : ZMod (pr d)) = m (px d) (pr d)) (ω : Env) : F ω = G ω := by
  by_contra c
  --> c : ¬F ω = G ω  ⊢ False
  obtain ⟨p1, p2, p3⟩ := prime_spec 149
  --> p1 : Measurable fun x => prime x 149;  p2 : ∀ (d : Draw), 2 ^ 39 ≤ prime d 149 ∧ prime d 149 < 2 ^ 42
  --> p3 : ∀ (q : ℕ), Up (fun d => if prime d 149 = q then 1 else 0) ((↑149 + 1) / 1924145348608)
  obtain ⟨S, hS⟩ : ∃ S : Finset ℕ, ∀ p, p ∈ S ↔ (2 ^ 39 ≤ p ∧ p < 2 ^ 42) ∧ p.Prime := ⟨_, fun _ => mem_filter.trans (mem_Ico.and .rfl)⟩
  let A (p : ℕ) := law.real ((prime · 149) ⁻¹' {p})
  have u1 (p) : Up (fun d => if prime d 149 = p then 1 else 0) (A p) :=
    have m := p1 (measurableSet_singleton p)
    ⟨_, (integrable_const 1).indicator m, fun d => by simp [Set.indicator], (integral_indicator_one m).le⟩
  have u2 (p) (hp : p ∈ S) : Up (fun d => if (n d p : ZMod p) = m d p then 1 else 0) (107 / 549755813888 + if p ∣ (G ω - F ω).natAbs then 1 else 0) := by
    split_ifs with e
    --> e : p ∣ (G ω - F ω).natAbs
    --> ⊢ Up (fun d => if ↑(n d p) = ↑(m d p) then 1 else 0) (107 / 549755813888 + 1)
    · exact (Up.const 1).mono (fun d => by split <;> simp) (by norm_num)
    --> e : ¬p ∣ (G ω - F ω).natAbs
    --> ⊢ Up (fun d => if ↑(n d p) = ↑(m d p) then 1 else 0) (107 / 549755813888 + 0)
    rw [hS] at hp
    --> hp : (2 ^ 39 ≤ p ∧ p < 2 ^ 42) ∧ Nat.Prime p
    have := Fact.mk hp.2
    --> this : Fact (Nat.Prime p)
    obtain ⟨⟨P, _, a⟩, Q, _, b⟩ := And.intro (a.2 p hp.1.1) (b.2 p hp.1.1)
    --> h : 1 / 10 ^ 9 < law.real {d | P✝ d}
    --> hP : ∀ (d : Draw), P✝ d → factors (pr d) 2097152 = 0 ∧ ↑(n (px d) (pr d)) = ↑(m (px d) (pr d))
    --> P : MvPolynomial ℕ (ZMod p);  left✝¹ : 4 * P.totalDegree ≤ 427
    --> a : (∀ (ω : Env), ↑(F ω) = (eval fun j => ↑(xs ω j)) P) ∧ ∀ (d : Draw), ↑(n d p) = (eval fun j => ↑(xi d j)) P
    --> Q : MvPolynomial ℕ (ZMod p);  left✝ : 4 * Q.totalDegree ≤ 427
    --> b : (∀ (ω : Env), ↑(G ω) = (eval fun j => ↑(xs ω j)) Q) ∧ ∀ (d : Draw), ↑(m d p) = (eval fun j => ↑(xi d j)) Q
    refine (up_zero hp.1.1 (P := P - Q) fun z => e ?_).mono (by simp [a, b, sub_eq_zero]) (by rw [add_zero]; gcongr; norm_cast; grw [totalDegree_sub]; /-> ⊢ max P.totalDegree Q.totalDegree ≤ 107 -/ omega)
    --> z : P - Q = 0  ⊢ p ∣ (G ω - F ω).natAbs
    rw [← Int.natCast_dvd, ← ZMod.intCast_eq_intCast_iff_dvd_sub, a.1, b.1, sub_eq_zero.1 z]
  have few (T : Finset ℕ) (hT : ∀ p ∈ T, p ∈ S ∧ p ∣ (G ω - F ω).natAbs) : #T ≤ 10 := by
    simp only [hS] at hT
    --> hT : ∀ p ∈ T, ((2 ^ 39 ≤ p ∧ p < 2 ^ 42) ∧ Nat.Prime p) ∧ p ∣ (G ω - F ω).natAbs
    have h1 := (pow_card_le_prod T (·) _ fun p hp => (hT p hp).1.1.1).trans
      (Nat.le_of_dvd (by omega) (prod_primes_dvd _ (fun p hp => (hT p hp).1.2.prime) fun p hp => (hT p hp).2))
    --> h1 : (2 ^ 39) ^ #T ≤ (G ω - F ω).natAbs
    rw [← pow_mul, ← Nat.cast_le (α := ℤ), Nat.cast_pow, Int.natCast_natAbs] at h1
    --> h1 : ↑2 ^ (39 * #T) ≤ |G ω - F ω|
    have := (pow_le_pow_iff_right₀ (by simp)).1 (h1.trans ((b.add a.neg).1 ω))
    --> this : 39 * #T ≤ max 427 427 + 1
    clear h1; omega
  refine h.not_ge ((((Up.sum fun p hp => Up.mul (R := Prod.map (1 :: ·) id) (S := Prod.map (0 :: ·) id) (List.cons_injective.prodMap fun _ _ => id)
    (List.cons_injective.prodMap fun _ _ => id) (by simp) (u1 p) (u2 p hp) (fun _ => by positivity) fun _ => by positivity).part 0).markov
    (fun _ => by positivity) fun d hd => ?_).trans ?_)
  --> d : Draw;  hd : P d
  --> ⊢ 1 ≤ ∑ i ∈ S, (if prime (part d 0 ∘ Prod.map (fun x => 1 :: x) id) 149 = i then 1 else 0) * if ↑(n (part d 0 ∘ Prod.map (fun x => 0 :: x) id) i) = ↑(m (part d 0 ∘ Prod.map (fun x => 0 :: x) id) i) then 1 else 0
  · obtain ⟨h1, h2⟩ := hP d hd
    --> h1 : factors (pr d) 2097152 = 0;  h2 : ↑(n (px d) (pr d)) = ↑(m (px d) (pr d))
    refine le_trans ?_ (single_le_sum (a := pr d) (fun _ _ => by positivity) ((hS _).2 ⟨p2 _, ?_⟩))
    --> ⊢ 1 ≤ (if … = pr d then 1 else 0) * if ↑(n … (pr d)) = ↑(m … (pr d)) then 1 else 0
    · exact ((congrArg₂ (· * ·) (if_pos rfl) (if_pos h2)).trans (one_mul (1 : ℝ))).ge
    --> ⊢ Nat.Prime (pr d)
    have l : _ ≤ pr d ∧ pr d < _ := p2 _
    --> l : 2 ^ 39 ≤ pr d ∧ pr d < 2 ^ 42
    refine Nat.prime_def_le_sqrt.2 ⟨by omega, fun j j1 j2 e => ?_⟩
    --> j : ℕ;  j1 : 2 ≤ j;  j2 : j ≤ (pr d).sqrt;  e : j ∣ pr d  ⊢ False
    rw [factors, sum_eq_zero_iff] at h1
    --> h1 : ∀ i ∈ range 2097152, (if pr d % (i + 2) = 0 then 1 else 0) = 0
    have := h1 (j - 2) (mem_range.2 ((j.sub_le 2).trans_lt (j2.trans_lt (Nat.sqrt_lt.2 (by omega)))))
    --> this : (if pr d % (j - 2 + 2) = 0 then 1 else 0) = 0
    simp [j1, Nat.mod_eq_zero_of_dvd e] at this
  --> ⊢ ∑ i ∈ S, A i * (107 / 549755813888 + if i ∣ (G ω - F ω).natAbs then 1 else 0) ≤ 1 / 10 ^ 9
  have h1 : ∑ p ∈ S, A p ≤ 1 := (sum_measureReal_preimage_singleton _ fun p _ => p1 (measurableSet_singleton p)).trans_le measureReal_le_one
  have h2 (p) : A p ≤ _ := (p3 p).markov (fun _ => by positivity) fun d hd => (if_pos hd).ge
  --> h2 : ∀ (p : ℕ), A p ≤ (↑149 + 1) / 1924145348608
  simp only [mul_add, sum_add_distrib, ← sum_mul, mul_boole, ← sum_filter]
  --> ⊢ (∑ i ∈ S, A i) * (107 / 549755813888) + ∑ i ∈ S with i ∣ (G ω - F ω).natAbs, A i ≤ 1 / 10 ^ 9
  grw [h1, sum_le_sum fun p _ => h2 p, sum_const, nsmul_eq_mul, few (filter _ S) fun _ => mem_filter.1]
  --> ⊢ 1 * (107 / 549755813888) + ↑10 * ((↑149 + 1) / 1924145348608) ≤ 1 / 10 ^ 9
  norm_num

end
end ERW
/-- Generated: the assertions that don't involve the draw. -/
def ERW.Static : Prop :=
  (((Numerics.«gb» (16512 : ℕ)) = (72057594037927936 : ℕ)) ∧ ((∀ «q» : ℕ, «q» < (512 : ℕ) → ((Numerics.«gb» «q») = (72057594037927936 : ℕ))) ∧ (∀ «q» : ℕ, «q» < (256 : ℕ) → ((Numerics.«gb» ((32768 : ℕ) + «q»)) = … (the rest restates the numerics in Lean)
/-! The guided walk underestimates nothing on average. -/
namespace ERW
noncomputable section
open Finset Chance Numerics
set_option maxHeartbeats 200000

attribute [local irreducible] avg RB pt gb gf LV LU

def cd (z : Site) : ℤ := 256 * z.1 + z.2
def idx (z : Site) : ℕ := (16512 + cd z).toNat
def Gb (z : Site) : ℝ := gb (min (idx z) 32768)
def ONE : ℝ := 44136890000000000
def an (z : Site) : ℝ := 2 ^ 62 * (319 / 320) ^ cd z
def GG (z : Site) : ℝ := min (Gb z) (an z)

lemma cd_st (z : Site) {e : ℕ} (h : e < 4) : cd (z + st e) = cd z + ((e / 2 * 511 + e % 2 : ℕ) - 256) := by
  interval_cases e <;> simp [cd, st] <;> omega

lemma Gb_pos (S : Static) (z : Site) : 1 ≤ Gb z := by
  rw [Gb, Nat.one_le_cast]
  --> ⊢ 1 ≤ gb (min (idx z) 32768)
  rcases lt_or_ge (idx z) 32768 with h | h
  --> h : idx z < 32768
  · have := (S.2.1 _ h 0 (by omega)).1
    --> this : 0 < den (idx z) 0
    simp [den] at this; /-> this : 0 < gb (idx z) -/ rwa [min_eq_left h.le]
  --> h : 32768 ≤ idx z
  · rw [min_eq_right h, S.1.2.2 0 (by omega)]

lemma Gb_zero (S : Static) : Gb 0 = 2 ^ 56 := by
  rw [Gb, show min (idx 0) 32768 = 16512 by decide, S.1.1]; /-> ⊢ ↑72057594037927936 = 2 ^ 56 -/ norm_num

lemma num_sum (S : Static) {z : Site} (hz : 256 ≤ idx z ∧ idx z < 32768) {ω : Env} {m : ℕ} (hm : m = 1 ↔ 0 ∈ ω) (V : ℕ → ℝ) :
    ∑ e ∈ range 5, num (idx z) m e * V e =
      10 * ((if idx z = 16512 ∧ m < 2 then ONE * V 4 else 0) + av ω fun e => Gb (z + st e) * V e) := by
  have h (e) (he : e < 4) : Gb (z + st e) = gb (idx z + (e / 2 * 511 + e % 2) - 256) := by
    have : idx (z + st e) = idx z + (e / 2 * 511 + e % 2) - 256 := by unfold idx at *; rw [cd_st z he]; /-> hz : 256 ≤ (16512 + cd z).toNat ∧ (16512 + cd z).toNat < 32768  ⊢ (16512 + (cd z + (↑(e / 2 * 511 + e % 2) - 256))).toNat = (16512 + cd z).toNat + (e / 2 * 511 + e % 2) - 256 -/ omega
    rw [← this, Gb, min_def]; split_ifs
    --> h✝ : idx (z + st e) ≤ 32768  ⊢ ↑(gb (idx (z + st e))) = ↑(gb (idx (z + st e)))
    · rfl
    --> h✝ : ¬idx (z + st e) ≤ 32768  ⊢ ↑(gb 32768) = ↑(gb (idx (z + st e)))
    rw [S.1.2.2 0 (by omega), ← S.1.2.2 (idx (z + st e) - 32768) (by omega), Nat.add_sub_cancel' (by omega)]
  simp [sum_range_succ, av, h, num, prob, hm, oc, ONE]
  split_ifs <;> ring

lemma num_le (S : Static) {z : Site} (hz : 256 ≤ idx z ∧ idx z < 32768) {ω : Env} {m : ℕ} (hm : m = 1 ↔ 0 ∈ ω) (h : m < 3) :
    10 * ((if idx z = 16512 ∧ m < 2 then ONE else 0) + av ω fun e => Gb (z + st e)) ≤ den (idx z) m := by
  have := num_sum S hz hm fun _ => 1
  --> this : ∑ e ∈ range 5, ↑(num (idx z) m e) * 1 = 10 * ((if idx z = 16512 ∧ m < 2 then ONE * 1 else 0) + av ω fun e => Gb (z + st e) * 1)
  simp only [mul_one] at this
  --> this : ∑ x ∈ range 5, ↑(num (idx z) m x) = 10 * ((if idx z = 16512 ∧ m < 2 then ONE else 0) + av ω fun e => Gb (z + st e))
  rw [← this]; /-> ⊢ ∑ x ∈ range 5, ↑(num (idx z) m x) ≤ ↑(den (idx z) m) -/ exact_mod_cast (S.2.1 _ hz.2 m h).2.resolve_left (by omega)

lemma GG_super (S : Static) (ω : Env) (z : Site) : (if z = 0 then ONE else 0) + av ω (fun e => GG (z + st e)) ≤ GG z := by
  have ha : (if z = 0 then ONE else 0) + av ω (fun e => GG (z + st e)) ≤ an z := by
    have h0 : 0 < an z := by unfold an; /-> ⊢ 0 < 2 ^ 62 * (319 / 320) ^ cd z -/ positivity
    have h1 : (if z = 0 then ONE else 0) ≤ an z / 64 := by
      split_ifs with h
      --> h : z = 0  ⊢ ONE ≤ an z / 64
      · norm_num [h, an, cd, ONE]
      --> h : ¬z = 0  ⊢ 0 ≤ an z / 64
      · positivity
    have h2 : av ω (fun e => (319 / 320) ^ ((e / 2 * 511 + e % 2 : ℕ) - 256 : ℤ)) ≤ 63 / 64 := by
      unfold av oc; /-> ⊢ ((fun e => …) 0 + 2 * (fun e => (319 / 320) ^ (↑(e / 2 * 511 + e % 2) - 256)) 1 + (1 + 3 * if 0 ∈ ω then 1 else 0) * (fun e => (319 / 320) ^ (↑(e / 2 * 511 + e % 2) - 256)) 2 + (6 - 3 * if 0 ∈ ω then 1 else 0) * (fun e => (319 / 320) ^ (↑(e / 2 * 511 + e % 2) - 256)) 3) / 10 ≤ 63 / 64 -/ split_ifs <;> norm_num
    grw [h1, av_mono ω (f := fun e => GG (z + st e)) (g := fun e => an z * (319 / 320) ^ ((e / 2 * 511 + e % 2 : ℕ) - 256 : ℤ))
      fun e he => (min_le_right _ _).trans (by rw [an, an, cd_st z he, zpow_add₀ (by norm_num), mul_assoc]), av_mul, h2]
    --> ⊢ an z / 64 + an z * (63 / 64) ≤ an z
    linarith
  refine le_min ?_ ha
  --> ⊢ ((if z = 0 then ONE else 0) + av ω fun e => GG (z + st e)) ≤ Gb z
  have h0 : z = 0 → idx z = 16512 := by rintro rfl; /-> ha : ((if 0 = 0 then ONE else 0) + av ω fun e => GG (0 + st e)) ≤ an 0  ⊢ idx 0 = 16512 -/ rfl
  rcases le_or_gt 32768 (idx z) with h | h
  --> h : 32768 ≤ idx z
  · refine ha.trans (le_trans ?_ (Gb_pos S z))
    --> ⊢ an z ≤ 1
    have : (319 / 320 : ℝ) ^ cd z ≤ (319 / 320) ^ (256 * 62 : ℤ) :=
      zpow_le_zpow_right_of_le_one₀ (by norm_num) (by norm_num) (by unfold idx at h; /-> h : 32768 ≤ (16512 + cd z).toNat  ⊢ 256 * 62 ≤ cd z -/ omega)
    grw [an, this, zpow_mul, zpow_ofNat, show (319 / 320 : ℝ) ^ (256 : ℤ) ≤ 1 / 2 by norm_num]; /-> ⊢ 2 ^ 62 * (1 / 2) ^ 62 ≤ 1 -/ norm_num
  --> h : idx z < 32768
  grw [av_mono ω (f := fun e => GG (z + st e)) fun e _ => min_le_left _ _]
  --> ⊢ ((if z = 0 then ONE else 0) + av ω fun e => Gb (z + st e)) ≤ Gb z
  rw [Gb, min_eq_left h.le]
  --> ⊢ ((if z = 0 then ONE else 0) + av ω fun e => Gb (z + st e)) ≤ ↑(gb (idx z))
  rcases le_or_gt 256 (idx z) with h' | h'
  --> h' : 256 ≤ idx z
  · have hs : seenAt ω 0 < 2 := by unfold seenAt; /-> ⊢ (if 0 ∈ ω then 1 else 0) < 2 -/ split_ifs <;> omega
    have := num_le S ⟨h', h⟩ (ω := ω) (m := seenAt ω 0) (by simp [seenAt]) (by omega)
    --> this : 10 * ((if idx z = 16512 ∧ seenAt ω 0 < 2 then ONE else 0) + av ω fun e => Gb (z + st e)) ≤ ↑(den (idx z) (seenAt ω 0))
    simp only [den, hs, and_true, if_true, ONE] at this ⊢; push_cast at this
    --> this : 10 * ((if idx z = 16512 then 44136890000000000 else 0) + av ω fun e => Gb (z + st e)) ≤ 10 * ↑(gb (idx z))
    --> ⊢ ((if z = 0 then 44136890000000000 else 0) + av ω fun e => Gb (z + st e)) ≤ ↑(gb (idx z))
    split_ifs at this ⊢ with a b <;> first | linarith | tauto
  --> h' : idx z < 256
  · rw [if_neg fun e => by have := h0 e; omega, zero_add, S.1.2.1 _ (by omega)]
    --> ⊢ (av ω fun e => Gb (z + st e)) ≤ ↑72057594037927936
    refine (av_mono ω fun e he => ?_).trans (av_const _ _).le
    --> e : ℕ;  he : e < 4  ⊢ Gb (z + st e) ≤ ↑72057594037927936
    rw [Gb, S.1.2.1]; unfold idx at *; rw [cd_st z he]; /-> h0 : z = 0 → (16512 + cd z).toNat = 16512;  h : (16512 + cd z).toNat < 32768;  h' : (16512 + cd z).toNat < 256  ⊢ min (16512 + (cd z + (↑(e / 2 * 511 + e % 2) - 256))).toNat 32768 < 512 -/ omega

def pick (r u : ℕ) : ℕ :=
  let v := u / 1048576 * 1048576 + 1048575
  (if pt (r * 5) ≤ v then 1 else 0) + (if pt (r * 5 + 1) ≤ v then 1 else 0) + (if pt (r * 5 + 2) ≤ v then 1 else 0) +
    if pt (r * 5 + 3) ≤ v then 1 else 0
def neww (r w u : ℕ) : ℕ :=
  if pt (r * 5 + pick r u) ≤ u / 1048576 * 1048576 + 1048575 then 0
  else (w * (pt (r * 5 + pick r u) % 1048576) + u % 262144) / 262144
abbrev Outside (q : ℕ) : Prop := q < 2048 ∨ 32768 ≤ q ∨ (q + 192) / 128 % 2 = 1

lemma pick_lt (r u : ℕ) : pick r u < 5 := by simp only [pick]; /-> ⊢ ((((if pt (r * 5) ≤ u / 1048576 * 1048576 + 1048575 then 1 else 0) + if pt (r * 5 + 1) ≤ u / 1048576 * 1048576 + 1048575 then 1 else 0) + if pt (r * 5 + 2) ≤ u / 1048576 * 1048576 + 1048575 then 1 else 0) + if pt (r * 5 + 3) ≤ u / 1048576 * 1048576 + 1048575 then 1 else 0) < 5 -/ split_ifs <;> omega

def row (q kind a : ℕ) : ℕ := RB q % 4294967296 / 32 + 1024 * (kind % 16 + 12 * min a (RB q % 4294967296 % 32))
def Fair (r q m w : ℕ) : Prop := 0 < den q m ∧ ∀ e < 5, below r e ≤ below r (e + 1) ∧ below r (e + 1) ≤ 8796093022208 ∧
  w * (pt (r * 5 + e) % 1048576) ≤ 2 ^ 29 ∧
  |((below r (e + 1) - below r e : ℕ) * (pt (r * 5 + e) % 1048576 : ℕ) * den q m - 2305843009213693952 * num q m e : ℝ)| ≤ 1048576 * den q m

lemma row_fair (S : Static) {q m w : ℕ} (hq : ¬Outside q) (hm : m < 3) (hw : w ≤ 2 ^ 11) (a : ℕ) :
    Fair (row q (m * 4 + (w - 1) / 512) a) q m w := by
  refine ⟨(S.2.1 q (by omega) m hm).1, fun e he => ?_⟩
  --> e : ℕ;  he : e < 5  ⊢ (long)
  rw [row]; generalize hj : _ % 16 + _ = j
  --> j : ℕ;  hj : (m * 4 + (w - 1) / 512) % 16 + 12 * min a (RB q % 4294967296 % 32) = j  ⊢ (long)
  obtain ⟨j1, rfl, j3⟩ : j < 12 * (RB q % 32 + 1) ∧ j / 4 % 3 = m ∧ w ≤ (j % 4 + 1) * 512 := by clear hq; omega
  obtain ⟨h1, h2, h3, h4⟩ := (S.2.2.1 q (by omega)).resolve_left hq j j1 e he
  --> h1 : below (RB q % 4294967296 / 32 + 1024 * j) e ≤ below (RB q % 4294967296 / 32 + 1024 * j) (e + 1)
  --> h2 : below (RB q % 4294967296 / 32 + 1024 * j) (e + 1) ≤ 8796093022208
  --> h3 : pt ((RB q % 4294967296 / 32 + 1024 * j) * 5 + e) % 1048576 * (j % 4 + 1) ≤ 1048576
  --> h4 : |↑(below (RB q % 4294967296 / 32 + 1024 * j) (e + 1) - below (RB q % 4294967296 / 32 + 1024 * j) e) * ↑(pt ((RB q % 4294967296 / 32 + 1024 * j) * 5 + e) % 1048576) * ↑(den q (j / 4 % 3)) - 2305843009213693952 * ↑(num q (j / 4 % 3) e)| ≤ 1048576 * ↑(den q (j / 4 % 3))
  --> ⊢ (long)
  exact ⟨h1, h2, by grw [j3]; linarith only [h3], h4⟩

lemma neww_le {r q m w : ℕ} (hr : Fair r q m w) (u : ℕ) : neww r w u ≤ 2 ^ 11 := by
  have h := (hr.2 _ (pick_lt r u)).2.2.1
  --> h : w * (pt (r * 5 + pick r u) % 1048576) ≤ 2 ^ 29
  unfold neww; /-> ⊢ (if pt (r * 5 + pick r u) ≤ u / 1048576 * 1048576 + 1048575 then 0 else (w * (pt (r * 5 + pick r u) % 1048576) + u % 262144) / 262144) ≤ 2 ^ 11 -/ split_ifs <;> omega

lemma avg_round {n : ℕ} (hn : 0 < n) (y : ℕ) : avg n (fun u => ((y + u) / n : ℕ)) = y / n := by
  rw [avg]; congr 1; norm_cast
  --> ⊢ ∑ x ∈ range n, (y + x) / n = y
  induction y with
  --> ⊢ ∑ x ∈ range n, (0 + x) / n = 0
  | zero => simp +contextual
  | succ y ih =>
    --> ih : ∑ x ∈ range n, (y + x) / n = y  ⊢ ∑ x ∈ range n, (y + 1 + x) / n = y + 1
    have := sum_range_succ' (fun u => (y + u) / n) n
    --> this : ∑ k ∈ range (n + 1), (y + k) / n = ∑ k ∈ range n, (y + (k + 1)) / n + (y + 0) / n
    rw [sum_range_succ, ih, Nat.add_div_right _ hn] at this
    --> this : y + (y / n + 1) = ∑ k ∈ range n, (y + (k + 1)) / n + (y + 0) / n
    simp only [add_zero, ← add_assoc, add_right_comm y 1] at this ⊢; /-> this : y + y / n + 1 = ∑ x ∈ range n, (y + x + 1) / n + y / n  ⊢ ∑ x ∈ range n, (y + x + 1) / n = y + 1 -/ omega

lemma avg_between {n a b : ℕ} (h : b ≤ n) (c : ℝ) : avg n (fun u => if a ≤ u ∧ u < b then c else 0) = (b - a : ℕ) * c / n := by
  rw [avg, ← sum_filter, show filter _ _ = Ico a b by ext; simp; omega]; /-> ⊢ (∑ a ∈ Ico a b, c) / ↑n = ↑(b - a) * c / ↑n -/ simp

lemma avg_neww {r q m w : ℕ} (hr : Fair r q m w) (V : ℕ → ℝ) :
    avg (2 ^ 63) (fun u => neww r w u * V (pick r u)) =
      w * ∑ e ∈ range 5, (below r (e + 1) - below r e : ℕ) * (pt (r * 5 + e) % 1048576 : ℕ) / 2 ^ 61 * V e := by
  have h := hr.2
  --> h : ∀ e < 5, below r e ≤ below r (e + 1) ∧ below r (e + 1) ≤ 8796093022208 ∧ w * (pt (r * 5 + e) % 1048576) ≤ 2 ^ 29 ∧ |↑(below r (e + 1) - below r e) * ↑(pt (r * 5 + e) % 1048576) * ↑(den q m) - 2305843009213693952 * ↑(num q m e)| ≤ 1048576 * ↑(den q m)
  let F (e a u : ℕ) : ℝ := if below r e ≤ a ∧ a < below r (e + 1) then
    V e * ((w * (pt (r * 5 + e) % 1048576) + u % 262144) / 262144 : ℕ) else 0
  have key (u) : neww r w u * V (pick r u) = ∑ e ∈ range 5, F e (u / 1048576) (u % 1048576) := by
    have iff (e) (he : e ∈ range 5) : below r e ≤ u / 1048576 ∧ u / 1048576 < below r (e + 1) ↔
        pick r u = e ∧ ¬pt (r * 5 + e) ≤ u / 1048576 * 1048576 + 1048575 := by
      have h1 := (h 1 (by omega)).1; have h2 := (h 2 (by omega)).1; have h3 := (h 3 (by omega)).1
      --> h1 : below r 1 ≤ below r (1 + 1);  h2 : below r 2 ≤ below r (2 + 1);  h3 : below r 3 ≤ below r (3 + 1)
      have c (x a : ℕ) : x ≤ a * 1048576 + 1048575 ↔ x / 1048576 ≤ a := by omega
      rw [mem_range] at he
      --> he : e < 5
      interval_cases e <;> simp only [below, pick, c, Nat.reduceAdd, Nat.reduceSub, Nat.reduceEqDiff, if_true, if_false,
        add_zero, one_ne_zero] at h1 h2 h3 ⊢ <;> split_ifs <;> omega
    rw [sum_congr rfl fun e he => if_congr (iff e he) rfl rfl]
    --> ⊢ ↑(neww r w u) * V (pick r u) = ∑ e ∈ range 5, if pick r u = e ∧ ¬pt (r * 5 + e) ≤ u / 1048576 * 1048576 + 1048575 then V e * ↑((w * (pt (r * 5 + e) % 1048576) + u % 1048576 % 262144) / 262144) else 0
    simp only [ite_and, sum_ite_eq, mem_range, pick_lt, if_true, ite_not, neww]
    --> ⊢ ↑(if pt (r * 5 + pick r u) ≤ u / 1048576 * 1048576 + 1048575 then 0 else (w * (pt (r * 5 + pick r u) % 1048576) + u % 262144) / 262144) * V (pick r u) = if pt (r * 5 + pick r u) ≤ u / 1048576 * 1048576 + 1048575 then 0 else V (pick r u) * ↑((w * (pt (r * 5 + pick r u) % 1048576) + u % 1048576 % 262144) / 262144)
    split_ifs <;> simp [mul_comm]
  rw [funext key, avg_sum, mul_sum]
  --> ⊢ (∑ i ∈ range 5, avg (2 ^ 63) fun x => F i (x / 1048576) (x % 1048576)) = ∑ i ∈ range 5, ↑w * (↑(below r (i + 1) - below r i) * ↑(pt (r * 5 + i) % 1048576) / 2 ^ 61 * V i)
  refine sum_congr rfl fun e he => ?_
  --> e : ℕ;  he : e ∈ range 5
  --> ⊢ (avg (2 ^ 63) fun x => F e (x / 1048576) (x % 1048576)) = ↑w * (↑(below r (e + 1) - below r e) * ↑(pt (r * 5 + e) % 1048576) / 2 ^ 61 * V e)
  rw [show 2 ^ 63 = 1048576 * 8796093022208 by norm_num, avg_split, avg_congr (g := fun a =>
    if below r e ≤ a ∧ a < below r (e + 1) then V e * ((w * (pt (r * 5 + e) % 1048576) : ℕ) / (262144 : ℕ)) else 0),
    avg_between (h e (mem_range.1 he)).2.1]
  --> ⊢ ↑(below r (e + 1) - below r e) * (V e * (↑(w * (pt (r * 5 + e) % 1048576)) / ↑262144)) / ↑8796093022208 = …
  · push_cast; /-> ⊢ ↑(below r (e + 1) - below r e) * (V e * (↑w * ↑(pt (r * 5 + e) % 1048576) / 262144)) / 8796093022208 = … -/ ring
  --> ⊢ ∀ u < 8796093022208, avg 1048576 (F e u) = if below r e ≤ u ∧ u < below r (e + 1) then V e * (↑(w * (pt (r * 5 + e) % 1048576)) / ↑262144) else 0
  · intro a _; unfold F; split_ifs
    --> a : ℕ;  a✝ : a < 8796093022208;  h✝ : below r e ≤ a ∧ a < below r (e + 1)
    --> ⊢ (avg 1048576 fun u => V e * ↑((w * (pt (r * 5 + e) % 1048576) + u % 262144) / 262144)) = …
    · rw [avg_smul, ← avg_round (by simp)]
      --> ⊢ (V e * avg 1048576 fun u => …) = V e * avg 262144 fun u => ↑((w * (pt (r * 5 + e) % 1048576) + u) / 262144)
      exact congrArg _ ((avg_split 262144 4 fun _ u => ((w * _ + u) / 262144 : ℕ)).trans (avg_const (by simp) _))
    --> a : ℕ;  a✝ : a < 8796093022208;  h✝ : ¬(below r e ≤ a ∧ a < below r (e + 1))
    --> ⊢ (avg 1048576 fun u => 0) = 0
    · exact avg_const (by simp) _

lemma avg_neww_ge {r q m w : ℕ} (hr : Fair r q m w) {V : ℕ → ℝ} (hV : ∀ e, |V e| ≤ 2 ^ 37) :
    w * ((∑ e ∈ range 5, num q m e * V e) / den q m - 1 / 3) ≤
      avg (2 ^ 63) (fun u => neww r w u * V (pick r u)) := by
  rw [avg_neww hr, sum_div, show ∀ x : ℝ, x - 1 / 3 = x - ∑ e ∈ range 5, 1 / 15 by norm_num, ← sum_sub_distrib]
  --> ⊢ ↑w * ∑ x ∈ range 5, (↑(num q m x) * V x / ↑(den q m) - 1 / 15) ≤ ↑w * ∑ e ∈ range 5, ↑(below r (e + 1) - below r e) * ↑(pt (r * 5 + e) % 1048576) / 2 ^ 61 * V e
  gcongr with e he
  --> e : ℕ;  he : e ∈ range 5  ⊢ ↑(num q m e) * V e / ↑(den q m) - 1 / 15 ≤ …
  have h := (hr.2 e (mem_range.1 he)).2.2.2
  --> h : |↑(below r (e + 1) - below r e) * ↑(pt (r * 5 + e) % 1048576) * ↑(den q m) - 2305843009213693952 * ↑(num q m e)| ≤ 1048576 * ↑(den q m)
  have h0 := (Nat.cast_pos (α := ℝ)).2 hr.1
  --> h0 : 0 < ↑(den q m)
  have := mul_le_mul h (hV e) (abs_nonneg _) (by positivity)
  --> this : |↑(below r (e + 1) - below r e) * ↑(pt (r * 5 + e) % 1048576) * ↑(den q m) - 2305843009213693952 * ↑(num q m e)| * |V e| ≤ 1048576 * ↑(den q m) * 2 ^ 37
  rw [← abs_mul, abs_le] at this
  --> this : -(1048576 * ↑(den q m) * 2 ^ 37) ≤ (… - 2305843009213693952 * ↑(num q m e)) * V e ∧ (↑(below r (e + 1) - below r e) * ↑(pt (r * 5 + e) % 1048576) * ↑(den q m) - 2305843009213693952 * ↑(num q m e)) * V e ≤ 1048576 * ↑(den q m) * 2 ^ 37
  rw [sub_le_iff_le_add, div_le_iff₀ h0]; /-> ⊢ ↑(num q m e) * V e ≤ (… + 1 / 15) * ↑(den q m) -/ linarith

section
variable (least w : ℕ)
def lo : ℕ := (LU w + 31) % 32 * if least < LU w then 1 else 0
def hi : ℕ := max (LU w) least % 32
abbrev Off : Prop := w < LV (lo least w) ∨ LV (hi least w) < w ∨ LV (hi least w) ≤ LV (lo least w)
def level (u : ℕ → ℕ) : ℕ := if LV (lo least w) + u (LV (hi least w) - LV (lo least w)) < w then hi least w else lo least w
def rounded (u : ℕ → ℕ) : ℕ := if Off least w then w else LV (level least w u)

lemma level_lt (u : ℕ → ℕ) : level least w u < 32 := by unfold level lo hi; /-> ⊢ (if LV ((LU w + 31) % 32 * if least < LU w then 1 else 0) + u (LV (max (LU w) least % 32) - LV ((LU w + 31) % 32 * if least < LU w then 1 else 0)) < w then max (LU w) least % 32 else (LU w + 31) % 32 * if least < LU w then 1 else 0) < 32 -/ split_ifs <;> omega
lemma rounded_le (u : ℕ → ℕ) (h : w ≤ 2 ^ 11) : rounded least w u ≤ 2 ^ 11 := by
  unfold rounded; split_ifs
  --> h✝ : Off least w  ⊢ w ≤ 2 ^ 11
  exacts [h, (by decide +kernel : ∀ i < 32, LV i ≤ 2 ^ 11) _ (level_lt ..)]
lemma rounded_zero (u : ℕ → ℕ) : rounded least 0 u = 0 := by
  rw [rounded, level, if_neg (Nat.not_lt_zero _)]; /-> ⊢ (if Off least 0 then 0 else LV (lo least 0)) = 0 -/ split_ifs <;> omega
end

structure Task where
  (k least : ℕ)
  tg : ℕ → Site
  f : Env → ℝ
  b : ℝ

namespace Task
variable (P : Task)

structure OK : Prop where
  S : Static
  k : 0 < P.k ∧ P.k < 8
  last : P.tg P.k = 0
  near : ∀ j < P.k, 256 ≤ idx (P.tg j - P.tg (j + 1)) ∧ idx (P.tg j - P.tg (j + 1)) < 32768
  f : ∀ ω, |P.f ω| ≤ P.b
  b : P.b ≤ 2 ^ 37

def tl (l : ℕ) : List Site := (List.range' l (P.k - l)).map P.tg
def Cn (l : ℕ) : ℝ := (∏ j ∈ Ico l P.k, (gf (idx (P.tg j - P.tg (j + 1))) / 2 ^ 56 : ℝ)) / ONE
def hit (l : ℕ) (x : Site) : ℕ := if x = P.tg l ∧ l < P.k then 1 else 0
def V (n l : ℕ) (ω : Env) (x : Site) : ℝ := W P.f n (P.tl l) ω x / P.Cn l / Gb (x - P.tg l)
def fin (w : ℕ) (ω : Env) (u : ℕ → ℕ) : ℝ := P.f ω * rounded P.least w u / 2 ^ 11
abbrev Far (z : Site) : Prop := Outside (idx z) ∨ z.2 < -255 ∨ 255 < z.2
def mode (h o : ℕ) : ℕ := 2 * h + o * (1 - h)
def two (ω : Env) (e : ℕ) : ℕ := seenAt ω (st e) + 2 * seenAt ω (st (e + 1))

def ideal : ℕ → ℕ → ℕ → Env → Site → Draw → ℝ
  | 0, _, _, _, _, _ => P.b
  | n + 1, l, w, ω, x, d =>
    let h := P.hit l x
    let r := row (idx (x - P.tg (l + h))) (mode h (seenAt ω 0) * 4 + (w - 1) / 512) (two ω 0 + 4 * two ω 2 + 16 * if l + h = P.k then 1 else 0)
    let F (u : ℕ) (d : Draw) := if neww r w u = 0 then 0 else if pick r u = 4 then P.fin (neww r w u) ω (randint d 0)
      else ideal n (l + h) (neww r w u) (mv ω (pick r u)) (x + st (pick r u)) d
    if h = 1 ∧ 0 ∈ ω then 1 / 3 else if Far (x - P.tg (l + h)) then P.b else 1 / 3 + F (randint d 0 (2 ^ 63)) (re (· + 1) d)

variable {P} (H : P.OK)
include H

lemma b_nonneg : 0 ≤ P.b := (abs_nonneg _).trans (H.f ∅)

lemma Cn_pos (l : ℕ) : 0 < P.Cn l := by
  refine div_pos (prod_pos fun j hj => ?_) (by simp [ONE])
  --> j : ℕ;  hj : j ∈ Ico l P.k  ⊢ 0 < ↑(gf (idx (P.tg j - P.tg (j + 1)))) / 2 ^ 56
  simpa [den] using (H.S.2.1 _ (H.near j (mem_Ico.1 hj).2).2 2 (by omega)).1

lemma Cn_succ {l : ℕ} (h : l < P.k) : P.Cn l = gf (idx (P.tg l - P.tg (l + 1))) / 2 ^ 56 * P.Cn (l + 1) := by
  rw [Cn, prod_eq_prod_Ico_succ_bot h, mul_div_assoc, Cn]

lemma W_succ (n : ℕ) {l : ℕ} (hl : l ≤ P.k) (ω : Env) (x : Site) : W P.f (n + 1) (P.tl l) ω x =
    if P.hit l x = 1 ∧ 0 ∈ ω then 0 else (if x - P.tg l = 0 ∧ P.hit l x = 0 then P.f ω else 0) +
      av ω fun e => W P.f n (P.tl (l + P.hit l x)) (mv ω e) (x + st e) := by
  rcases hl.eq_or_lt with rfl | hl
  --> hl : P.k ≤ P.k
  --> ⊢ W P.f (n + 1) (P.tl P.k) ω x = if P.hit P.k x = 1 ∧ 0 ∈ ω then 0 else (if x - P.tg P.k = 0 ∧ P.hit P.k x = 0 then P.f ω else 0) + av ω fun e => W P.f n (P.tl (P.k + P.hit P.k x)) (mv ω e) (x + st e)
  · simp [hit, tl, W, H.last]
  --> hl : l < P.k
  have : P.tl l = P.tg l :: P.tl (l + 1) := by rw [tl, show P.k - l = P.k - (l + 1) + 1 by omega]; /-> ⊢ List.map P.tg (List.range' l (P.k - (l + 1) + 1)) = P.tg l :: P.tl (l + 1) -/ rfl
  by_cases h : x = P.tg l <;> simp [hit, this, W, h, hl, sub_eq_zero]

omit H in
lemma hit_cases (P : Task) (l : ℕ) (x : Site) : P.hit l x = 0 ∨ P.hit l x = 1 ∧ x = P.tg l ∧ l < P.k := by
  unfold hit; /-> ⊢ (if x = P.tg l ∧ l < P.k then 1 else 0) = 0 ∨ (if x = P.tg l ∧ l < P.k then 1 else 0) = 1 ∧ x = P.tg l ∧ l < P.k -/ split_ifs <;> simp [*]

lemma W_le (n : ℕ) {l : ℕ} (hl : l ≤ P.k) (ω : Env) (x : Site) :
    |W P.f n (P.tl l) ω x| ≤ P.b * P.Cn l * GG (x - P.tg l) := by
  have b0 := b_nonneg H
  --> b0 : 0 ≤ P.b
  induction n generalizing l ω x with
  --> ⊢ |W P.f 0 (P.tl l) ω x| ≤ P.b * P.Cn l * GG (x - P.tg l)
  | zero => have := Cn_pos H l; have := Gb_pos H.S (x - P.tg l); simp only [W, abs_zero, GG, an]; /-> this✝ : 0 < P.Cn l;  this : 1 ≤ Gb (x - P.tg l)  ⊢ 0 ≤ P.b * P.Cn l * min (Gb (x - P.tg l)) (2 ^ 62 * (319 / 320) ^ cd (x - P.tg l)) -/ positivity
  | succ n ih =>
    --> ih : ∀ {l : ℕ}, l ≤ P.k → ∀ (ω : Env) (x : Site), |W P.f n (P.tl l) ω x| ≤ P.b * P.Cn l * GG (x - P.tg l)
    --> ⊢ |W P.f (n + 1) (P.tl l) ω x| ≤ P.b * P.Cn l * GG (x - P.tg l)
    have c0 := Cn_pos H l; have c1 := Cn_pos H (l + 1)
    --> c0 : 0 < P.Cn l;  c1 : 0 < P.Cn (l + 1)
    have key {l} (hl : l ≤ P.k) := av_abs ω fun e _ => ih hl (mv ω e) (x + st e)
    --> key : ∀ {l : ℕ}, l ≤ P.k → |av ω fun e => W P.f n (P.tl l) (mv ω e) (x + st e)| ≤ av ω fun e => P.b * P.Cn l * GG (x + st e - P.tg l)
    simp only [av_mul, add_sub_right_comm] at key
    --> key : ∀ {l : ℕ}, l ≤ P.k → … ≤ P.b * P.Cn l * av ω fun e => GG (x - P.tg l + st e)
    rw [W_succ H n hl]
    --> ⊢ |if P.hit l x = 1 ∧ 0 ∈ ω then 0 else (if x - P.tg l = 0 ∧ P.hit l x = 0 then P.f ω else 0) + av ω fun e => W P.f n (P.tl (l + P.hit l x)) (mv ω e) (x + st e)| ≤ P.b * P.Cn l * GG (x - P.tg l)
    obtain h | ⟨h, rfl, hk⟩ := hit_cases P l x
    --> h : P.hit l x = 0
    · simp only [h, zero_ne_one, false_and, if_false, and_true, add_zero]
      --> ⊢ |(if x - P.tg l = 0 then P.f ω else 0) + av ω fun e => W P.f n (P.tl l) (mv ω e) (x + st e)| ≤ P.b * P.Cn l * GG (x - P.tg l)
      grw [abs_add_le, key hl, ← GG_super H.S ω (x - P.tg l)]
      --> ⊢ (|if x - P.tg l = 0 then P.f ω else 0| + P.b * P.Cn l * av ω fun e => GG (x - P.tg l + st e)) ≤ P.b * P.Cn l * ((if x - P.tg l = 0 then ONE else 0) + av ω fun e => GG (x - P.tg l + st e))
      rw [mul_add, add_le_add_iff_right]; split_ifs with e
      --> e : x - P.tg l = 0  ⊢ |P.f ω| ≤ P.b * P.Cn l * ONE
      · simpa [Cn, ONE, show P.k ≤ l by simpa [hit, sub_eq_zero.1 e] using h] using H.f ω
      --> e : ¬x - P.tg l = 0  ⊢ |0| ≤ P.b * P.Cn l * 0
      · simp
    --> hk : l < P.k
    --> key : ∀ {l_1 : ℕ}, l_1 ≤ P.k → |av ω fun e => W P.f n (P.tl l_1) (mv ω e) (P.tg l + st e)| ≤ P.b * P.Cn l_1 * av ω fun e => GG (P.tg l - P.tg l_1 + st e)
    --> h : P.hit l (P.tg l) = 1
    --> ⊢ |if P.hit l (P.tg l) = 1 ∧ 0 ∈ ω then 0 else (if P.tg l - P.tg l = 0 ∧ P.hit l (P.tg l) = 0 then P.f ω else 0) + av ω fun e => W P.f n (P.tl (l + P.hit l (P.tg l))) (mv ω e) (P.tg l + st e)| ≤ P.b * P.Cn l * GG (P.tg l - P.tg l)
    · have h1 : GG 0 = 2 ^ 56 := by norm_num [GG, Gb_zero H.S, an, cd]
      simp only [h, one_ne_zero, true_and, if_false, zero_add, sub_self, h1]
      --> ⊢ |if 0 ∈ ω then 0 else av ω fun e => W P.f n (P.tl (l + 1)) (mv ω e) (P.tg l + st e)| ≤ P.b * P.Cn l * 2 ^ 56
      split_ifs with e
      --> e : 0 ∈ ω  ⊢ |0| ≤ P.b * P.Cn l * 2 ^ 56
      · rw [abs_zero]; /-> ⊢ 0 ≤ P.b * P.Cn l * 2 ^ 56 -/ positivity
      --> e : 0 ∉ ω  ⊢ |av ω fun e => W P.f n (P.tl (l + 1)) (mv ω e) (P.tg l + st e)| ≤ P.b * P.Cn l * 2 ^ 56
      have := num_le H.S (H.near l hk) (ω := ω) (m := 2) (by simpa) (by omega)
      --> this : 10 * ((if idx (P.tg l - P.tg (l + 1)) = 16512 ∧ 2 < 2 then ONE else 0) + av ω fun e => Gb (P.tg l - P.tg (l + 1) + st e)) ≤ ↑(den (idx (P.tg l - P.tg (l + 1))) 2)
      simp [den] at this
      --> this : (av ω fun e => Gb (P.tg l - P.tg (l + 1) + st e)) ≤ ↑(gf (idx (P.tg l - P.tg (l + 1))))
      grw [key hk, (av_mono ω (f := fun e => GG _) fun e _ => min_le_left _ _).trans this, Cn_succ H hk]
      --> ⊢ P.b * P.Cn l.succ * ↑(gf (idx (P.tg l - P.tg (l + 1)))) ≤ P.b * (↑(gf (idx (P.tg l - P.tg (l + 1)))) / 2 ^ 56 * P.Cn (l + 1)) * 2 ^ 56
      apply le_of_eq; /-> ⊢ P.b * P.Cn l.succ * ↑(gf (idx (P.tg l - P.tg (l + 1)))) = P.b * (↑(gf (idx (P.tg l - P.tg (l + 1)))) / 2 ^ 56 * P.Cn (l + 1)) * 2 ^ 56 -/ ring

lemma V_le (n : ℕ) {l : ℕ} (hl : l ≤ P.k) (ω : Env) (x : Site) : |P.V n l ω x| ≤ P.b := by
  have := mul_pos (Cn_pos H l) (one_pos.trans_le (Gb_pos H.S (x - P.tg l)))
  --> this : 0 < P.Cn l * Gb (x - P.tg l)
  rw [V, div_div, abs_div, abs_of_pos this, div_le_iff₀ this, ← mul_assoc]
  --> ⊢ |W P.f n (P.tl l) ω x| ≤ P.b * P.Cn l * Gb (x - P.tg l)
  exact (W_le H n hl ω x).trans (mul_le_mul_of_nonneg_left (min_le_left _ _) (mul_nonneg (b_nonneg H) (Cn_pos H l).le))

lemma scaled_le {w : ℕ} (hw : w ≤ 2 ^ 11) {v : ℝ} (hv : |v| ≤ P.b) : v * w / 2 ^ 11 ≤ P.b := by
  have := b_nonneg H
  --> this : 0 ≤ P.b
  grw [le_abs_self v, hv, hw]; /-> ⊢ P.b * ↑(2 ^ 11) / 2 ^ 11 ≤ P.b -/ norm_num

omit H in
lemma fin_up (w : ℕ) (ω : Env) : Up (fun d => -P.fin w ω (randint d 0)) (-(P.f ω * w / 2 ^ 11)) := by
  unfold fin rounded; split_ifs with h
  --> h : Off P.least w  ⊢ Up (fun d => -(P.f ω * ↑w / 2 ^ 11)) (-(P.f ω * ↑w / 2 ^ 11))
  · exact .const _
  --> h : ¬Off P.least w
  --> ⊢ Up (fun d => -(P.f ω * ↑(LV (level P.least w (randint d 0))) / 2 ^ 11)) (-(P.f ω * ↑w / 2 ^ 11))
  simp only [level, apply_ite LV]; unfold Off at h
  --> h : ¬(w < LV (lo P.least w) ∨ LV (hi P.least w) < w ∨ LV (hi P.least w) ≤ LV (lo P.least w))
  --> ⊢ Up (fun d => -(P.f ω * ↑(if LV (lo P.least w) + randint d 0 (LV (hi P.least w) - LV (lo P.least w)) < w then LV (hi P.least w) else LV (lo P.least w)) / 2 ^ 11)) (-(P.f ω * ↑w / 2 ^ 11))
  generalize LV (lo _ _) = a, LV (hi _ _) = b at *
  --> a b : ℕ;  h : ¬(w < a ∨ b < w ∨ b ≤ a)
  --> ⊢ Up (fun d => -(P.f ω * ↑(if a + randint d 0 (b - a) < w then b else a) / 2 ^ 11)) (-(P.f ω * ↑w / 2 ^ 11))
  have n0 : 0 < b - a := by omega
  refine (Up.step n0 fun u _ => Up.const (-(P.f ω * (if a + u < w then b else a : ℕ) / 2 ^ 11))).le (le_of_eq ?_)
  --> ⊢ (avg (b - a) fun u => -(P.f ω * ↑(if a + u < w then b else a) / 2 ^ 11)) = -(P.f ω * ↑w / 2 ^ 11)
  rw [avg_congr (g := fun u => -(P.f ω * a / 2 ^ 11) + if 0 ≤ u ∧ u < w - a then -(P.f ω * (b - a : ℕ) / 2 ^ 11) else 0),
    avg_add, avg_const n0, avg_between (by omega), Nat.sub_zero, Nat.cast_sub (n := w) (by omega)]
  --> ⊢ -(P.f ω * ↑a / 2 ^ 11) + (↑w - ↑a) * -(P.f ω * ↑(b - a) / 2 ^ 11) / ↑(b - a) = -(P.f ω * ↑w / 2 ^ 11)
  · field_simp; /-> ⊢ P.f ω * (-↑a + -(↑w - ↑a)) = -(P.f ω * ↑w) -/ ring
  --> ⊢ ∀ u < b - a, … = -(P.f ω * ↑a / 2 ^ 11) + if 0 ≤ u ∧ u < w - a then -(P.f ω * ↑(b - a) / 2 ^ 11) else 0
  · intro u _; rw [Nat.cast_sub (by omega)]; /-> u : ℕ;  a✝ : u < b - a  ⊢ … = -(P.f ω * ↑a / 2 ^ 11) + if 0 ≤ u ∧ u < w - a then -(P.f ω * (↑b - ↑a) / 2 ^ 11) else 0 -/ split_ifs <;> first | omega | ring


omit H in
lemma mode_spec {l : ℕ} {ω : Env} {x : Site} (h : ¬(P.hit l x = 1 ∧ 0 ∈ ω)) :
    ∃ m, mode (P.hit l x) (seenAt ω 0) = m ∧ m < 3 ∧ (m = 1 ↔ 0 ∈ ω) ∧ (m < 2 ↔ P.hit l x = 0) := by
  obtain c | ⟨c, -⟩ := hit_cases P l x <;> by_cases e : 0 ∈ ω <;> simp [mode, seenAt, c, e] at h ⊢

lemma ideal_le (n l : ℕ) {w : ℕ} (hw : w ≤ 2 ^ 11) (ω : Env) (x : Site) (d : Draw) :
    P.ideal n l w ω x d ≤ P.b + n / 3 := by
  have b0 := b_nonneg H
  --> b0 : 0 ≤ P.b
  induction n generalizing l w ω x d with
  --> ⊢ P.ideal 0 l w ω x d ≤ P.b + ↑0 / 3
  | zero => simp [ideal]
  | succ n ih =>
    --> ih : ∀ (l : ℕ) {w : ℕ}, w ≤ 2 ^ 11 → ∀ (ω : Env) (x : Site) (d : Draw), P.ideal n l w ω x d ≤ P.b + ↑n / 3
    --> ⊢ P.ideal (n + 1) l w ω x d ≤ P.b + ↑(n + 1) / 3
    rw [ideal]; push_cast
    have n0 := n.cast_nonneg (α := ℝ)
    --> n0 : 0 ≤ ↑n  ⊢ (long)
    generalize randint d 0 _ = u; generalize e : row _ _ _ = r
    --> u r : ℕ
    --> e : row (idx (x - P.tg (l + P.hit l x))) (mode (P.hit l x) (seenAt ω 0) * 4 + (w - 1) / 512) (two ω 0 + 4 * two ω 2 + 16 * if l + P.hit l x = P.k then 1 else 0) = r
    --> ⊢ (if P.hit l x = 1 ∧ 0 ∈ ω then 1 / 3 else if Far (x - P.tg (l + P.hit l x)) then P.b else 1 / 3 + if neww r w u = 0 then 0 else if pick r u = 4 then P.fin (neww r w u) ω (randint (re (fun x => x + 1) d) 0) else P.ideal n (l + P.hit l x) (neww r w u) (mv ω (pick r u)) (x + st (pick r u)) (re (fun x => x + 1) d)) ≤ P.b + (↑n + 1) / 3
    split; linarith; split; /-> h✝¹ : ¬(P.hit l x = 1 ∧ 0 ∈ ω);  h✝ : Far (x - P.tg (l + P.hit l x))  ⊢ P.b ≤ P.b + (↑n + 1) / 3 -/ linarith
    --> h✝¹ : ¬(P.hit l x = 1 ∧ 0 ∈ ω);  h✝ : ¬Far (x - P.tg (l + P.hit l x))
    --> ⊢ (1 / 3 + …) ≤ P.b + (↑n + 1) / 3
    rename_i h1 h2
    --> h1 : ¬(P.hit l x = 1 ∧ 0 ∈ ω);  h2 : ¬Far (x - P.tg (l + P.hit l x))
    obtain ⟨m, rfl, r2, -⟩ := mode_spec h1
    --> r2 : mode (P.hit l x) (seenAt ω 0) < 3
    have hn : neww r w u ≤ 2 ^ 11 := e ▸ neww_le (row_fair H.S (not_or.1 h2).1 r2 hw _) u
    unfold fin; split_ifs <;> try linarith
    --> h✝¹ : ¬neww r w u = 0;  h✝ : pick r u = 4
    --> ⊢ 1 / 3 + P.f ω * ↑(rounded P.least (neww r w u) (randint (re (fun x => x + 1) d) 0)) / 2 ^ 11 ≤ P.b + (↑n + 1) / 3
    · linarith [scaled_le H (rounded_le P.least _ (randint (re (· + 1) d) 0) hn) (H.f ω)]
    --> h✝¹ : ¬neww r w u = 0;  h✝ : ¬pick r u = 4  ⊢ 1 / 3 + … ≤ P.b + (↑n + 1) / 3
    · grw [ih _ hn]; /-> ⊢ 1 / 3 + (P.b + ↑n / 3) ≤ P.b + (↑n + 1) / 3 -/ linarith

theorem ideal_up (N n : ℕ) {l w : ℕ} (hl : l ≤ P.k) (hw : w ≤ 2 ^ 11) (ω : Env) (x : Site) :
    Up (fun d => -P.ideal n l w ω x d) (-(P.V (N + n) l ω x * w / 2 ^ 11)) := by
  induction n generalizing l w ω x with
  --> ⊢ Up (fun d => -P.ideal 0 l w ω x d) (-(P.V (N + 0) l ω x * ↑w / 2 ^ 11))
  | zero => exact (Up.const _).le (neg_le_neg (scaled_le H hw (V_le H _ hl ω x)))
  | succ n ih =>
    --> ih : ∀ {l w : ℕ}, l ≤ P.k → w ≤ 2 ^ 11 → ∀ (ω : Env) (x : Site), Up (fun d => -P.ideal n l w ω x d) (-(P.V (N + n) l ω x * ↑w / 2 ^ 11))
    --> ⊢ Up (fun d => -P.ideal (n + 1) l w ω x d) (-(P.V (N + (n + 1)) l ω x * ↑w / 2 ^ 11))
    unfold ideal; extract_lets h r F
    --> h r : ℕ;  F : ℕ → Draw → ℝ
    --> ⊢ Up (fun d => -if h = 1 ∧ 0 ∈ ω then 1 / 3 else if Far (x - P.tg (l + h)) then P.b else 1 / 3 + F (randint d 0 (2 ^ 63)) (re (fun x => x + 1) d)) …
    have hW := W_succ H (N + n) hl ω x
    --> hW : W P.f (N + n + 1) (P.tl l) ω x = if P.hit l x = 1 ∧ 0 ∈ ω then 0 else (if x - P.tg l = 0 ∧ P.hit l x = 0 then P.f ω else 0) + av ω fun e => W P.f (N + n) (P.tl (l + P.hit l x)) (mv ω e) (x + st e)
    split_ifs with h1 h2
    --> h1 : h = 1 ∧ 0 ∈ ω  ⊢ Up (fun d => -(1 / 3)) (-(P.V (N + (n + 1)) l ω x * ↑w / 2 ^ 11))
    · exact (Up.const _).le (by rw [V, ← add_assoc, hW, if_pos h1]; /-> ⊢ -(1 / 3) ≤ -(0 / P.Cn l / Gb (x - P.tg l) * ↑w / 2 ^ 11) -/ simp)
    --> h1 : ¬(h = 1 ∧ 0 ∈ ω);  h2 : Far (x - P.tg (l + h))
    --> ⊢ Up (fun d => -P.b) (-(P.V (N + (n + 1)) l ω x * ↑w / 2 ^ 11))
    · exact (Up.const _).le (neg_le_neg (scaled_le H hw (V_le H _ hl ω x)))
    --> h1 : ¬(h = 1 ∧ 0 ∈ ω);  h2 : ¬Far (x - P.tg (l + h))  ⊢ Up (fun d => -(1 / 3 + …)) …
    obtain ⟨m, r1, r2, r3, r4⟩ := mode_spec h1
    --> m : ℕ;  r1 : mode (P.hit l x) (seenAt ω 0) = m;  r2 : m < 3;  r3 : m = 1 ↔ 0 ∈ ω
    --> r4 : m < 2 ↔ P.hit l x = 0
    have hr : Fair r (idx (x - P.tg (l + h))) m w := by subst r1; /-> r2 : mode (P.hit l x) (seenAt ω 0) < 3;  r3 : mode (P.hit l x) (seenAt ω 0) = 1 ↔ 0 ∈ ω;  r4 : mode (P.hit l x) (seenAt ω 0) < 2 ↔ P.hit l x = 0  ⊢ Fair r (idx (x - P.tg (l + h))) (mode (P.hit l x) (seenAt ω 0)) w -/ exact row_fair H.S (not_or.1 h2).1 r2 hw _
    have hl' : l + h ≤ P.k := by obtain c | ⟨c, -, _⟩ := hit_cases P l x <;> omega
    let U (e : ℕ) := if e = 4 then P.f ω else P.V (N + n) (l + h) (mv ω e) (x + st e)
    have hU (e) : |U e| ≤ 2 ^ 37 := le_trans (by unfold U; split_ifs; exacts [H.f ω, V_le H _ hl' _ _]) H.b
    have hF (u) : Up (fun d => -F u d) (-(U (pick r u) * neww r w u / 2 ^ 11)) := by
      unfold F U
      --> ⊢ Up (fun d => -if neww r w u = 0 then 0 else if pick r u = 4 then P.fin (neww r w u) ω (randint d 0) else P.ideal n (l + h) (neww r w u) (mv ω (pick r u)) (x + st (pick r u)) d) (-((if pick r u = 4 then P.f ω else P.V (N + n) (l + h) (mv ω (pick r u)) (x + st (pick r u))) * ↑(neww r w u) / 2 ^ 11))
      by_cases e : neww r w u = 0
      --> e : neww r w u = 0
      · simpa [e] using Up.const 0
      --> e : ¬neww r w u = 0
      split_ifs
      --> h✝ : pick r u = 4
      --> ⊢ Up (fun d => -P.fin (neww r w u) ω (randint d 0)) (-(P.f ω * ↑(neww r w u) / 2 ^ 11))
      exacts [fin_up _ _, ih hl' (neww_le hr u) _ _]
    have hV : (∑ e ∈ range 5, num (idx (x - P.tg (l + h))) m e * U e) / den (idx (x - P.tg (l + h))) m = P.V (N + (n + 1)) l ω x := by
      have g0 (z) : Gb z ≠ 0 := (one_pos.trans_le (Gb_pos H.S z)).ne'
      have e1 : idx (x - P.tg (l + h)) = 16512 ↔ x - P.tg (l + h) = 0 := by
        generalize x - _ = z at h2
        --> z : Site;  h2 : ¬Far z  ⊢ idx z = 16512 ↔ z = 0
        simp only [Far, Outside, idx, cd, Prod.ext_iff, Prod.fst_zero, Prod.snd_zero] at h2 ⊢; /-> h2 : ¬(((16512 + (256 * z.1 + z.2)).toNat < 2048 ∨ 32768 ≤ (16512 + (256 * z.1 + z.2)).toNat ∨ ((16512 + (256 * z.1 + z.2)).toNat + 192) / 128 % 2 = 1) ∨ z.2 < -255 ∨ 255 < z.2)  ⊢ (16512 + (256 * z.1 + z.2)).toNat = 16512 ↔ z.1 = 0 ∧ z.2 = 0 -/ omega
      have e2 : av ω (fun e => Gb (x - P.tg (l + h) + st e) * U e) =
          av ω (fun e => W P.f (N + n) (P.tl (l + h)) (mv ω e) (x + st e)) / P.Cn (l + h) := by
        simp [av, U, V, add_sub_right_comm, mul_div_cancel₀, g0]; ring
      rw [num_sum H.S (by omega) r3, e2, V, ← add_assoc, hW, if_neg h1]
      --> ⊢ 10 * ((if idx (x - P.tg (l + h)) = 16512 ∧ m < 2 then ONE * U 4 else 0) + (av ω fun e => W P.f (N + n) (P.tl (l + h)) (mv ω e) (x + st e)) / P.Cn (l + h)) / ↑(den (idx (x - P.tg (l + h))) m) = ((if x - P.tg l = 0 ∧ P.hit l x = 0 then P.f ω else 0) + av ω fun e => W P.f (N + n) (P.tl (l + P.hit l x)) (mv ω e) (x + st e)) / P.Cn l / Gb (x - P.tg l)
      simp only [e1, r4, den, show U 4 = P.f ω from rfl]
      --> ⊢ 10 * ((if x - P.tg (l + h) = 0 ∧ P.hit l x = 0 then ONE * P.f ω else 0) + …) / ↑(10 * if P.hit l x = 0 then gb (idx (x - P.tg (l + h))) else gf (idx (x - P.tg (l + h)))) = …
      have e3 : Gb (x - P.tg (l + h)) = gb (idx (x - P.tg (l + h))) := by rw [Gb, min_eq_left (by omega)]
      obtain c | ⟨c, rfl, hk⟩ := hit_cases P l x
      --> c : P.hit l x = 0
      · simp only [h, c, add_zero, and_true, if_true] at e3 ⊢
        --> e3 : Gb (x - P.tg l) = ↑(gb (idx (x - P.tg l)))
        --> ⊢ 10 * ((if x - P.tg l = 0 then ONE * P.f ω else 0) + (av ω fun e => W P.f (N + n) (P.tl l) (mv ω e) (x + st e)) / P.Cn l) / ↑(10 * gb (idx (x - P.tg l))) = ((if x - P.tg l = 0 then P.f ω else 0) + av ω fun e => W P.f (N + n) (P.tl l) (mv ω e) (x + st e)) / P.Cn l / Gb (x - P.tg l)
        rw [e3]; push_cast; split_ifs with e
        --> e : x - P.tg l = 0
        --> ⊢ 10 * (ONE * P.f ω + …) / (10 * ↑(gb (idx (x - P.tg l)))) = (P.f ω + …) / P.Cn l / ↑(gb (idx (x - P.tg l)))
        · rw [show P.Cn l = ONE⁻¹ by simp [Cn, show P.k ≤ l by simpa [hit, sub_eq_zero.1 e] using c]]
          --> ⊢ 10 * (ONE * P.f ω + … / ONE⁻¹) / (10 * ↑(gb (idx (x - P.tg l)))) = … / ONE⁻¹ / ↑(gb (idx (x - P.tg l)))
          simp only [div_inv_eq_mul]; /-> ⊢ 10 * (ONE * P.f ω + … * ONE) / (10 * ↑(gb (idx (x - P.tg l)))) = … * ONE / ↑(gb (idx (x - P.tg l))) -/ ring
        --> e : ¬x - P.tg l = 0
        --> ⊢ 10 * (0 + …) / (10 * ↑(gb (idx (x - P.tg l)))) = (0 + …) / P.Cn l / ↑(gb (idx (x - P.tg l)))
        · ring
      --> hk : l < P.k
      --> hW : W P.f (N + n + 1) (P.tl l) ω (P.tg l) = if P.hit l (P.tg l) = 1 ∧ 0 ∈ ω then 0 else (if P.tg l - P.tg l = 0 ∧ P.hit l (P.tg l) = 0 then P.f ω else 0) + av ω fun e => W P.f (N + n) (P.tl (l + P.hit l (P.tg l))) (mv ω e) (P.tg l + st e)
      --> h2 : ¬Far (P.tg l - P.tg (l + h));  r1 : mode (P.hit l (P.tg l)) (seenAt ω 0) = m
      --> r4 : m < 2 ↔ P.hit l (P.tg l) = 0;  hr : Fair r (idx (P.tg l - P.tg (l + h))) m w
      --> e1 : idx (P.tg l - P.tg (l + h)) = 16512 ↔ P.tg l - P.tg (l + h) = 0
      --> e2 : (av ω fun e => Gb (P.tg l - P.tg (l + h) + st e) * U e) = (av ω fun e => W P.f (N + n) (P.tl (l + h)) (mv ω e) (P.tg l + st e)) / P.Cn (l + h)
      --> e3 : Gb (P.tg l - P.tg (l + h)) = ↑(gb (idx (P.tg l - P.tg (l + h))));  c : P.hit l (P.tg l) = 1
      --> ⊢ (long)
      · simp [h, c, Cn_succ H hk, Gb_zero H.S]; /-> ⊢ 10 * ((av ω fun e => W P.f (N + n) (P.tl (l + 1)) (mv ω e) (P.tg l + st e)) / P.Cn (l + 1)) / (10 * ↑(gf (idx (P.tg l - P.tg (l + 1))))) = (av ω fun e => W P.f (N + n) (P.tl (l + 1)) (mv ω e) (P.tg l + st e)) / (↑(gf (idx (P.tg l - P.tg (l + 1)))) / 2 ^ 56 * P.Cn (l + 1)) / 2 ^ 56 -/ ring
    refine ((Up.const (-(1 / 3))).add (Up.step (n := 2 ^ 63) (by simp) fun u _ => hF u)).mono (fun d => (neg_add _ _).le) ?_
    --> ⊢ (-(1 / 3) + avg (2 ^ 63) fun u => -(U (pick r u) * ↑(neww r w u) / 2 ^ 11)) ≤ -…
    have := avg_neww_ge hr hU
    --> this : ↑w * ((∑ e ∈ range 5, ↑(num (idx (x - P.tg (l + h))) m e) * U e) / ↑(den (idx (x - P.tg (l + h))) m) - 1 / 3) ≤ avg (2 ^ 63) fun u => ↑(neww r w u) * U (pick r u)
    rw [avg_congr (g := fun u => -1 / 2 ^ 11 * (neww r w u * U (pick r u))) fun u _ => by ring, avg_smul]
    --> ⊢ (-(1 / 3) + -1 / 2 ^ 11 * avg (2 ^ 63) fun u => ↑(neww r w u) * U (pick r u)) ≤ …
    rw [hV] at this
    --> this : ↑w * (P.V (N + (n + 1)) l ω x - 1 / 3) ≤ avg (2 ^ 63) fun u => ↑(neww r w u) * U (pick r u)
    have hw : (w : ℝ) ≤ 2 ^ 11 := by exact_mod_cast hw
    generalize avg _ _ = a at this ⊢
    --> a : ℝ;  this : ↑w * (P.V (N + (n + 1)) l ω x - 1 / 3) ≤ a
    --> ⊢ -(1 / 3) + -1 / 2 ^ 11 * a ≤ -(P.V (N + (n + 1)) l ω x * ↑w / 2 ^ 11)
    linarith only [this, hw]
end Task

end
end ERW
/-! The table of a trail is correct, and follows the guided walk. -/
namespace ERW
noncomputable section
open Finset Chance Numerics
set_option maxHeartbeats 200000

attribute [local irreducible] pt gb gf RB column ten PF half exact

/-- A power of two, as a literal. -/
macro:max "§" n:num : term => pure (Lean.Syntax.mkNumLit (toString (2 ^ n.getNat)))

def ps (z : ℕ) : ℕ := z % §15
def od (z : ℕ) : ℕ := z / §15 % 2
def lgz (z : ℕ) : ℕ := z / §50 % 8
def pv (z : ℕ) : ℕ := z / §24 % 1024
def rz (z : ℕ) : ℕ := z / §16 % §23
def nb (z j up : ℕ) : ℕ := min (z / §39 % 1024 + (z / §49 + up) % 2 * 1024) (j - 1)
def align (s x : ℕ) : ℕ := rz s * (column (min ((s % 256 + 276 - x % 256) % 256) 41) % §41)
def motion (e : ℕ) : ℕ := e / 2 * 562949953421823 + e % 2
def upto (T : ℕ → ℕ) (i j : ℕ) : ℕ := if j < i then T j else 0

def scan (B : ℕ → ℕ) (i x : ℕ) : ℕ := ∑ t ∈ range ((i - x / 256) / 8 + 1),
  let f (j y) := if B (8 * (t % 128) + x / 256 % 128 + j) % §16 = y then 1 else 0
  let g (y) := f 0 y + f 2 y + f 4 y + f 6 y
  g x + 2 * g (x + 1)

def extend (B : ℕ → ℕ) (i j z g : ℕ) : ℕ :=
  let src := nb z j (g / §49)
  let a := align (B src) g
  let v := if src ≤ a then a / §31 % 2 else scan B i (ps g) % 2
  let m := if src ≤ a ∧ a / §20 % §23 * §20 = a then (a + (1 - v) * §31) / 16 else 0
  if ps g < 256 ∨ 24576 ≤ ps g ∨ 192 ≤ (ps g + 224) % 256 then g * od g else g + (nb (B src) src (g / §49) * §39 + m + v * §15)

section
variable (T : ℕ → ℕ)
def Has (n x : ℕ) : Prop := ∃ i < n, ps (T i) = x
open Classical in
def has (n x : ℕ) : ℕ := if Has T n x then 1 else 0
def Row (n l A : ℕ) : Prop := ∀ y, y / 256 = l → (Has T n y ↔ A.testBit (y + 31))
def lastAt (l : ℕ) : ℕ → ℕ
  | 0 => 0
  | n + 1 => if ps (T (n + 1)) / 256 = l then n + 1 else lastAt l n
def Rep (n l j : ℕ) : Prop := (j < n ∧ (j = 0 ∨ ps (T j) / 256 = l)) ∧ ∀ x, x / 256 = l → Has T n x → Has T (j + 1) x

structure Ent (j : ℕ) : Prop where
  box : 256 ≤ ps (T j) ∧ (ps (T j) / 256 ≤ j ∧ ps (T j) < 24576 ∧ ps (T j) / 256 % 2 = j % 2) ∧ 32 ≤ ps (T j) % 256 ∧ ps (T j) % 256 < 224
  step : 1 < j → ps (T j) / 256 + 1 = ps (T (j - 1)) / 256 ∨ ps (T j) / 256 = ps (T (j - 1)) / 256 + 1
  old : od (T j) = has T j (ps (T j))
  nb : ∀ up, nb (T j) j up = lastAt T (ps (T j) / 256 + up % 2 * 2 - 1) j
  row : rz (T j) ≠ 0 → Row T (j + 1) (ps (T j) / 256) (rz (T j) * 2 ^ (ps (T j) + 20))

def Ents (n : ℕ) : Prop := T 0 = 0 ∧ ∀ j < n, Ent T (j + 1)
variable {T}

lemma Ents.ent {n j : ℕ} (H : Ents T n) (h : j ≠ 0 ∧ j ≤ n) : Ent T j := by
  obtain _ | j := j
  --> h : 0 ≠ 0 ∧ 0 ≤ n  ⊢ Ent T 0
  exacts [by omega, H.2 j h.2]
lemma Ents.mono {n j : ℕ} (H : Ents T n) (h : j ≤ n) : Ents T j := ⟨H.1, fun i hi => H.2 i (by omega)⟩
lemma has_succ {n x : ℕ} : Has T (n + 1) x ↔ Has T n x ∨ ps (T n) = x := Nat.exists_lt_succ_right

lemma rep_last (T : ℕ → ℕ) (l n : ℕ) : Rep T (n + 1) l (lastAt T l n) := by
  induction n with
  --> ⊢ Rep T (0 + 1) l (lastAt T l 0)
  | zero => simp [Rep, lastAt]
  | succ n ih =>
    --> ih : Rep T (n + 1) l (lastAt T l n)  ⊢ Rep T (n + 1 + 1) l (lastAt T l (n + 1))
    rw [lastAt]; split_ifs with h
    --> h : ps (T (n + 1)) / 256 = l  ⊢ Rep T (n + 1 + 1) l (n + 1)
    · simp [Rep, h]
    --> h : ¬ps (T (n + 1)) / 256 = l  ⊢ Rep T (n + 1 + 1) l (lastAt T l n)
    · exact ⟨by have := ih.1; omega, fun x e hx => ih.2 x e ((has_succ.1 hx).resolve_right (by omega))⟩

lemma nb_last {n l up : ℕ} (H : Ents T n) (h : n = 0 ∨ up % 2 = 1 ∧ ps (T n) / 256 ≤ l ∨ up % 2 = 0 ∧ l ≤ ps (T n) / 256) :
    nb (T (lastAt T l n)) (lastAt T l n) up = lastAt T (l + up % 2 * 2 - 1) n := by
  induction n with
  --> H : Ents T 0;  h : 0 = 0 ∨ up % 2 = 1 ∧ ps (T 0) / 256 ≤ l ∨ up % 2 = 0 ∧ l ≤ ps (T 0) / 256
  --> ⊢ nb (T (lastAt T l 0)) (lastAt T l 0) up = lastAt T (l + up % 2 * 2 - 1) 0
  | zero => simp [nb, lastAt]
  | succ n ih =>
    --> ih : Ents T n → n = 0 ∨ up % 2 = 1 ∧ ps (T n) / 256 ≤ l ∨ up % 2 = 0 ∧ l ≤ ps (T n) / 256 → nb (T (lastAt T l n)) (lastAt T l n) up = lastAt T (l + up % 2 * 2 - 1) n
    --> H : Ents T (n + 1)
    --> h : n + 1 = 0 ∨ up % 2 = 1 ∧ ps (T (n + 1)) / 256 ≤ l ∨ up % 2 = 0 ∧ l ≤ ps (T (n + 1)) / 256
    --> ⊢ nb (T (lastAt T l (n + 1))) (lastAt T l (n + 1)) up = lastAt T (l + up % 2 * 2 - 1) (n + 1)
    have e := H.2 n (by omega)
    --> e : Ent T (n + 1)
    rw [lastAt]; split_ifs with c
    --> c : ps (T (n + 1)) / 256 = l  ⊢ nb (T (n + 1)) (n + 1) up = lastAt T (l + up % 2 * 2 - 1) (n + 1)
    · rw [e.nb, c]
    --> c : ¬ps (T (n + 1)) / 256 = l
    --> ⊢ nb (T (lastAt T l n)) (lastAt T l n) up = lastAt T (l + up % 2 * 2 - 1) (n + 1)
    · have := e.step; simp only [Nat.add_sub_cancel] at *
      --> this : 1 < n + 1 → ps (T (n + 1)) / 256 + 1 = ps (T n) / 256 ∨ ps (T (n + 1)) / 256 = ps (T n) / 256 + 1
      rw [ih (H.mono (by omega)) (by omega), lastAt, if_neg (by omega)]

lemma has_lt (T : ℕ → ℕ) (n x : ℕ) : has T n x < 2 := by unfold has; /-> ⊢ (if Has T n x then 1 else 0) < 2 -/ split <;> omega

lemma Ents.first {n x : ℕ} (H : Ents T n) (hx : x ≠ 0 ∧ x < §15) :
    ∃ j, (x / 256 ≤ j ∧ j % 2 = x / 256 % 2) ∧ (∀ i ≤ n, T i % §16 = x ↔ i = j) ∧ ∀ m ≤ n + 1, Has T m x ↔ j < m := by
  have ex : ∃ j, j ≤ n ∧ ps (T j) = x ∨ j = 2 * n + 2 + x / 256 := ⟨_, .inr rfl⟩
  have h1 := Nat.find_spec ex
  --> h1 : Nat.find ex ≤ n ∧ ps (T (Nat.find ex)) = x ∨ Nat.find ex = 2 * n + 2 + x / 256
  have h2 := @Nat.find_min' _ _ ex
  --> h2 : ∀ {m : ℕ}, m ≤ n ∧ ps (T m) = x ∨ m = 2 * n + 2 + x / 256 → Nat.find ex ≤ m
  generalize Nat.find ex = j at h1 h2
  --> j : ℕ;  h1 : j ≤ n ∧ ps (T j) = x ∨ j = 2 * n + 2 + x / 256
  --> h2 : ∀ {m : ℕ}, m ≤ n ∧ ps (T m) = x ∨ m = 2 * n + 2 + x / 256 → j ≤ m
  have en {i} (hi : i ≤ n) (e : ps (T i) = x) : Ent T i := H.ent ⟨by rintro rfl; rw [H.1, ps] at e; omega, hi⟩
  have key (m) (hm : m ≤ n + 1) : Has T m x ↔ j < m := ⟨fun ⟨i, _⟩ => by have := @h2 i; omega, fun _ => ⟨j, by omega⟩⟩
  refine ⟨j, h1.elim (fun h => by have := (en h.1 h.2).box; omega) (by omega), fun i hi => ?_, key⟩
  --> i : ℕ;  hi : i ≤ n  ⊢ T i % 65536 = x ↔ i = j
  have : T i % §16 = x ↔ ps (T i) = x ∧ od (T i) = 0 := by unfold ps od; /-> ⊢ T i % 65536 = x ↔ T i % 32768 = x ∧ T i / 32768 % 2 = 0 -/ omega
  by_cases e : ps (T i) = x
  --> e : ps (T i) = x
  · have _ := @h2 i
    --> x✝ : i ≤ n ∧ ps (T i) = x ∨ i = 2 * n + 2 + x / 256 → j ≤ i
    rw [this, (en hi e).old, e, has, key _ (by omega)]; /-> ⊢ x = x ∧ (if j < i then 1 else 0) = 0 ↔ i = j -/ split <;> omega
  --> e : ¬ps (T i) = x
  · exact iff_of_false (by omega) (by rintro rfl; /-> h1 : i ≤ n ∧ ps (T i) = x ∨ i = 2 * n + 2 + x / 256;  h2 : ∀ {m : ℕ}, m ≤ n ∧ ps (T m) = x ∨ m = 2 * n + 2 + x / 256 → i ≤ m;  key : ∀ m ≤ n + 1, Has T m x ↔ i < m  ⊢ False -/ omega)

lemma scan_eq {n x : ℕ} (H : Ents T n) (h : n < 1023 ∧ x ≠ 0 ∧ x < §15 ∧ x % 256 < 255) :
    scan (upto T (n + 1)) (n + 1) x = has T (n + 1) x + 2 * has T (n + 1) (x + 1) := by
  let f (y j) := if upto T (n + 1) j % §16 = y then 1 else 0
  let g (y j) := f y j + f y (j + 2) + f y (j + 4) + f y (j + 6)
  have key (y) (hy : x ≤ y ∧ y ≤ x + 1) : ∑ t ∈ range ((n + 1 - x / 256) / 8 + 1), g y (8 * (t % 128) + x / 256 % 128) = has T (n + 1) y := by
    obtain ⟨j, j1, j2, j3⟩ := H.first (x := y) (by omega)
    --> j : ℕ;  j1 : y / 256 ≤ j ∧ j % 2 = y / 256 % 2;  j2 : ∀ i ≤ n, T i % 65536 = y ↔ i = j
    --> j3 : ∀ m ≤ n + 1, Has T m y ↔ j < m
    have e (i) : f y i = if j < n + 1 ∧ i = j then 1 else 0 := by
      refine if_congr ?_ rfl rfl
      --> ⊢ upto T (n + 1) i % 65536 = y ↔ j < n + 1 ∧ i = j
      rw [upto]; split
      --> h✝ : i < n + 1  ⊢ T i % 65536 = y ↔ j < n + 1 ∧ i = j
      · rw [j2] <;> omega
      --> h✝ : ¬i < n + 1  ⊢ 0 % 65536 = y ↔ j < n + 1 ∧ i = j
      · omega
    simp only [g, e, has, j3 _ le_rfl, ite_and]
    --> ⊢ ∑ x_1 ∈ range ((n + 1 - x / 256) / 8 + 1), ((((if j < n + 1 then if 8 * (x_1 % 128) + x / 256 % 128 = j then 1 else 0 else 0) + if j < n + 1 then if 8 * (x_1 % 128) + x / 256 % 128 + 2 = j then 1 else 0 else 0) + if j < n + 1 then if 8 * (x_1 % 128) + x / 256 % 128 + 4 = j then 1 else 0 else 0) + if j < n + 1 then if 8 * (x_1 % 128) + x / 256 % 128 + 6 = j then 1 else 0 else 0) = if j < n + 1 then 1 else 0
    by_cases c : j < n + 1 <;> simp only [c, if_true, if_false, add_zero, sum_const_zero]
    --> c : j < n + 1
    --> ⊢ ∑ x_1 ∈ range ((n + 1 - x / 256) / 8 + 1), ((((if 8 * (x_1 % 128) + x / 256 % 128 = j then 1 else 0) + …) + …) + …) = 1
    rw [Nat.mod_eq_of_lt (a := x / 256) (by omega), show x / 256 = y / 256 by omega]
    --> ⊢ ∑ x ∈ range ((n + 1 - y / 256) / 8 + 1), ((((if 8 * (x % 128) + y / 256 = j then 1 else 0) + if 8 * (x % 128) + y / 256 + 2 = j then 1 else 0) + if 8 * (x % 128) + y / 256 + 4 = j then 1 else 0) + if 8 * (x % 128) + y / 256 + 6 = j then 1 else 0) = 1
    generalize y / 256 = l at j1; replace h := h.1; clear * - j1 c h
    --> l : ℕ;  j1 : l ≤ j ∧ j % 2 = l % 2;  h : n < 1023
    --> ⊢ ∑ x ∈ range ((n + 1 - l) / 8 + 1), ((((if 8 * (x % 128) + l = j then 1 else 0) + if 8 * (x % 128) + l + 2 = j then 1 else 0) + if 8 * (x % 128) + l + 4 = j then 1 else 0) + if 8 * (x % 128) + l + 6 = j then 1 else 0) = 1
    rw [sum_eq_single_of_mem ((j - l) / 8) (mem_range.2 (by omega)) fun t ht _ => by
      --> t : ℕ;  ht : t ∈ range ((n + 1 - l) / 8 + 1);  x✝ : t ≠ (j - l) / 8
      --> ⊢ ((((if 8 * (t % 128) + l = j then 1 else 0) + if 8 * (t % 128) + l + 2 = j then 1 else 0) + if 8 * (t % 128) + l + 4 = j then 1 else 0) + if 8 * (t % 128) + l + 6 = j then 1 else 0) = 0
      rw [mem_range] at ht; /-> ht : t < (n + 1 - l) / 8 + 1 -/ rw [t.mod_eq_of_lt, if_neg, if_neg, if_neg, if_neg] <;> omega]
    --> ⊢ ((((if 8 * ((j - l) / 8 % 128) + l = j then 1 else 0) + if 8 * ((j - l) / 8 % 128) + l + 2 = j then 1 else 0) + if 8 * ((j - l) / 8 % 128) + l + 4 = j then 1 else 0) + if 8 * ((j - l) / 8 % 128) + l + 6 = j then 1 else 0) = 1
    rw [Nat.mod_eq_of_lt (by omega)]; /-> ⊢ ((((if 8 * ((j - l) / 8) + l = j then 1 else 0) + if 8 * ((j - l) / 8) + l + 2 = j then 1 else 0) + if 8 * ((j - l) / 8) + l + 4 = j then 1 else 0) + if 8 * ((j - l) / 8) + l + 6 = j then 1 else 0) = 1 -/ split_ifs <;> omega
  rw [← key x (by omega), ← key (x + 1) (by omega), mul_sum, ← sum_add_distrib]; /-> ⊢ scan (upto T (n + 1)) (n + 1) x = ∑ x_1 ∈ range ((n + 1 - x / 256) / 8 + 1), (g x (8 * (x_1 % 128) + x / 256 % 128) + 2 * g (x + 1) (8 * (x_1 % 128) + x / 256 % 128)) -/ rfl

lemma Row.bit {n x y a : ℕ} (h : Row T n (x / 256) (a * 2 ^ x)) (t : ℕ) (e : y / 256 = x / 256 ∧ y + 31 = x + t) :
    a / 2 ^ t % 2 = has T n y := by
  rw [has, h y e.1, e.2, Nat.testBit_mul_two_pow, ← Nat.toNat_testBit]; /-> ⊢ (a.testBit t).toNat = if (decide (x ≤ x + t) && a.testBit (x + t - x)) = true then 1 else 0 -/ simp [Bool.toNat]

lemma align_spec {n x g j : ℕ} (H : Ents T n) (e : j = lastAt T (x / 256) n) (hx : 256 ≤ x ∧ g % 256 = x % 256 ∧ 32 ≤ x % 256 ∧ x % 256 < 224)
    (h : j ≤ align (upto T (n + 1) j) g) : Row T (n + 1) (x / 256) (align (upto T (n + 1) j) g * 2 ^ x) := by
  obtain ⟨r1, r2⟩ := e ▸ rep_last T (x / 256) n
  --> r1 : j < n + 1 ∧ (j = 0 ∨ ps (T j) / 256 = x / 256)
  --> r2 : ∀ (x_1 : ℕ), x_1 / 256 = x / 256 → Has T (n + 1) x_1 → Has T (j + 1) x_1
  rw [upto, if_pos r1.1, align] at h ⊢
  --> h : j ≤ rz (T j) * (column (min ((T j % 256 + 276 - g % 256) % 256) 41) % 2199023255552)
  --> ⊢ Row T (n + 1) (x / 256) (rz (T j) * (column (min ((T j % 256 + 276 - g % 256) % 256) 41) % 2199023255552) * 2 ^ x)
  refine fun y hy => Iff.trans ⟨r2 y hy, fun ⟨i, _⟩ => ⟨i, by omega⟩⟩ ?_
  --> y : ℕ;  hy : y / 256 = x / 256  ⊢ Has T (j + 1) y ↔ ….testBit (y + 31) = true
  by_cases c : j = 0
  --> c : j = 0
  · simp [c, Has, H.1, rz, ps]; /-> ⊢ ¬0 = y -/ omega
  --> c : ¬j = 0
  have en := H.ent (j := j) (by omega)
  --> en : Ent T j
  have b := en.box.2.2
  --> b : 32 ≤ ps (T j) % 256 ∧ ps (T j) % 256 < 224
  rw [(by decide +kernel : ∀ i ≤ 41, column i % §41 = if i < 41 then 2 ^ i else 0) _ (min_le_right ..)] at h ⊢
  --> h : j ≤ rz (T j) * if min ((T j % 256 + 276 - g % 256) % 256) 41 < 41 then 2 ^ min ((T j % 256 + 276 - g % 256) % 256) 41 else 0
  --> ⊢ Has T (j + 1) y ↔ ((rz (T j) * if min ((T j % 256 + 276 - g % 256) % 256) 41 < 41 then 2 ^ min ((T j % 256 + 276 - g % 256) % 256) 41 else 0) * 2 ^ x).testBit (y + 31) = true
  split_ifs at h ⊢ with l
  --> l : min ((T j % 256 + 276 - g % 256) % 256) 41 < 41
  --> h : j ≤ rz (T j) * 2 ^ min ((T j % 256 + 276 - g % 256) % 256) 41
  --> ⊢ Has T (j + 1) y ↔ (rz (T j) * 2 ^ min ((T j % 256 + 276 - g % 256) % 256) 41 * 2 ^ x).testBit (y + 31) = true
  · rw [en.row (fun z => by simp [z, c] at h) y (by omega), mul_assoc, ← pow_add]
    --> ⊢ (rz (T j) * 2 ^ (ps (T j) + 20)).testBit (y + 31) = true ↔ (rz (T j) * 2 ^ (… + x)).testBit (y + 31) = true
    congr! 4; clear h; unfold ps at *; /-> r1 : j < n + 1 ∧ (j = 0 ∨ T j % 32768 / 256 = x / 256);  b : 32 ≤ T j % 32768 % 256 ∧ T j % 32768 % 256 < 224  ⊢ T j % 32768 + 20 = min ((T j % 256 + 276 - g % 256) % 256) 41 + x -/ omega
  --> l : ¬min ((T j % 256 + 276 - g % 256) % 256) 41 < 41;  h : j ≤ rz (T j) * 0
  --> ⊢ Has T (j + 1) y ↔ (rz (T j) * 0 * 2 ^ x).testBit (y + 31) = true
  · omega

def look (B : ℕ → ℕ) (i n y c x : ℕ) : ℕ := if n ≤ align (B n) y then align (B n) y / c % 4 else scan B i x

lemma look_eq {n x y : ℕ} (H : Ents T n) (e : ℕ) (h : n ≠ 0 ∧ n < 1023 ∧ e < 2 ∧ 256 ≤ x ∧ x + 256 = ps (T n) + 512 * e ∧ y + e = x) :
    look (upto T (n + 1)) (n + 1) (nb (T n) n e) (T n) (2 ^ (31 - e)) y = has T (n + 1) y + 2 * has T (n + 1) (y + 1) := by
  have en := H.ent (j := n) (by omega)
  --> en : Ent T n
  have b := en.box
  --> b : 256 ≤ ps (T n) ∧ (ps (T n) / 256 ≤ n ∧ ps (T n) < 24576 ∧ ps (T n) / 256 % 2 = n % 2) ∧ 32 ≤ ps (T n) % 256 ∧ ps (T n) % 256 < 224
  rw [look]; split_ifs with c
  --> c : nb (T n) n e ≤ align (upto T (n + 1) (nb (T n) n e)) (T n)
  --> ⊢ align (upto T (n + 1) (nb (T n) n e)) (T n) / 2 ^ (31 - e) % 4 = has T (n + 1) y + 2 * has T (n + 1) (y + 1)
  · have r := align_spec (x := x) H ((en.nb e).trans (by congr 1; omega)) (by unfold ps at *; omega) c
    --> r : Row T (n + 1) (x / 256) (align (upto T (n + 1) (nb (T n) n e)) (T n) * 2 ^ x)
    rw [← r.bit (31 - e) (by omega), ← r.bit (31 - e + 1) (by omega), pow_succ, ← Nat.div_div_eq_div_mul]
    --> ⊢ … = align (upto T (n + 1) (nb (T n) n e)) (T n) / 2 ^ (31 - e) % 2 + 2 * (align (upto T (n + 1) (nb (T n) n e)) (T n) / 2 ^ (31 - e) / 2 % 2)
    exact Nat.mod_mul (a := 2) (b := 2)
  --> c : ¬nb (T n) n e ≤ align (upto T (n + 1) (nb (T n) n e)) (T n)
  --> ⊢ scan (upto T (n + 1)) (n + 1) y = has T (n + 1) y + 2 * has T (n + 1) (y + 1)
  · exact scan_eq H (by obtain _ | _ | _ := e <;> omega)

def Geo (T : ℕ → ℕ) (j : ℕ) (ω : Env) : Prop :=
  ∀ z : Site, 1 ≤ z.1 → (z - dc (ps (T j)) ∈ ω ↔ ∃ i < j, dc (ps (T i)) = z)

lemma Geo.has {j x : ℕ} {ω : Env} (g : Geo T j ω) (hx : 256 ≤ x) : has T j x = seenAt ω (dc x - dc (ps (T j))) := by
  unfold ERW.has seenAt; congr 1
  --> ⊢ Has T j x = (dc x - dc (ps (T j)) ∈ ω)
  exact ((g _ (by simp [dc]; omega)).trans (exists_congr fun i => by simp only [dc, Prod.ext_iff]; omega)).eq.symm

lemma Geo.old {j : ℕ} {ω : Env} (g : Geo T j ω) (e : Ent T j) : od (T j) = seenAt ω 0 := by rw [e.old, g.has e.box.1, sub_self]

lemma dc_st {x y e : ℕ} (h : 32 ≤ x % 256 ∧ x % 256 < 224) (he : e < 4) (hy : y + 256 = x + (e / 2 * 511 + e % 2)) : dc y = dc x + st e := by
  interval_cases e <;> simp [dc, st] <;> omega

def around (B : ℕ → ℕ) (i j y : ℕ) : ℕ := look B i (nb y j 0) y §31 (ps y - 256) + 4 * look B i (nb y j 1) y §30 (ps y + 511 - 256)

lemma around_eq {n : ℕ} {ω : Env} (H : Ents T n) (g : Geo T n ω) (hn : n ≠ 0 ∧ n < 1023) (h : 512 ≤ ps (T n)) :
    around (upto T (n + 1)) (n + 1) n (T n) = Task.two ω 0 + 4 * Task.two ω 2 := by
  have k (e) {y} (he : e < 4 ∧ y + 256 = ps (T n) + (e / 2 * 511 + e % 2)) : has T (n + 1) y = seenAt ω (st e) := by
    rw [← sub_eq_of_eq_add' (dc_st (H.ent (by omega)).box.2.2 he.1 he.2), ← g.has (by omega), has, has, has_succ, or_iff_left (by omega)]
  refine (congrArg₂ (· + 4 * ·) (look_eq (x := ps (T n) - 256) H 0 (by omega)) (look_eq (x := ps (T n) + 256) H 1 (by omega))).trans ?_
  --> ⊢ has T (n + 1) (ps (T n) - 256) + 2 * has T (n + 1) (ps (T n) - 256 + 1) + 4 * (has T (n + 1) (ps (T n) + 511 - 256) + 2 * has T (n + 1) (ps (T n) + 511 - 256 + 1)) = Task.two ω 0 + 4 * Task.two ω 2
  rw [k 0, k 1, k 2, k 3, Task.two, Task.two] <;> omega

lemma unpack {w l u a r x v z : ℕ} (h : l < 8 ∧ u < 2 ∧ a < 1024 ∧ r < §23 ∧ x < §15 ∧ v < 2)
    (hz : z = w * §53 + l * §50 + u * §49 + x + (a * §39 + r * §16 + v * §15)) :
    z / §53 = w ∧ lgz z = l ∧ z / §49 % 2 = u ∧ od z = v ∧ ps z = x ∧ rz z = r ∧ z / §39 % 1024 = a := by
  have h1 : z / §50 = w * 8 + l := by omega
  have h2 : z / §49 = (w * 8 + l) * 2 + u := by omega
  have h3 : z / §39 = ((w * 8 + l) * 2 + u) * 1024 + a := by omega
  have h4 : z / §16 = z / §39 * §23 + r := by omega
  have h5 : z / §15 = z / §16 * 2 + v := by omega
  unfold lgz od ps rz; /-> ⊢ z / 9007199254740992 = w ∧ z / 1125899906842624 % 8 = l ∧ z / 562949953421312 % 2 = u ∧ z / 32768 % 2 = v ∧ z % 32768 = x ∧ z / 65536 % 8388608 = r ∧ z / 549755813888 % 1024 = a -/ and_intros <;> omega

lemma Row.succ {n a : ℕ} (h : Row T n (ps (T n) / 256) (a * 2 ^ ps (T n))) (e : a / §20 % §23 * §20 = a) :
    ∃ r < §23, (a + (1 - a / §31 % 2) * §31) / 16 = r * §16 ∧ Row T (n + 1) (ps (T n) / 256) (r * 2 ^ (ps (T n) + 20)) := by
  have o : a + (1 - a / §31 % 2) * §31 = a ||| 2 ^ 31 := by
    have h1 := @Nat.or_mod_two_pow a (2 ^ 31) 31
    --> h1 : (a ||| 2 ^ 31) % 2 ^ 31 = a % 2 ^ 31 ||| 2 ^ 31 % 2 ^ 31
    have h2 := @Nat.or_div_two_pow a (2 ^ 31) 32
    --> h2 : (a ||| 2 ^ 31) / 2 ^ 32 = a / 2 ^ 32 ||| 2 ^ 31 / 2 ^ 32
    have h3 := Nat.testBit_or a (2 ^ 31) 31
    --> h3 : (a ||| 2 ^ 31).testBit 31 = (a.testBit 31 || (2 ^ 31).testBit 31)
    generalize a ||| _ = b at *
    --> b : ℕ;  h1 : b % 2 ^ 31 = a % 2 ^ 31 ||| 2 ^ 31 % 2 ^ 31
    --> h2 : b / 2 ^ 32 = a / 2 ^ 32 ||| 2 ^ 31 / 2 ^ 32
    --> h3 : b.testBit 31 = (a.testBit 31 || (2 ^ 31).testBit 31)
    --> ⊢ a + (1 - a / 2147483648 % 2) * 2147483648 = b
    simp [Nat.testBit_eq_decide_div_mod_eq] at h1 h2 h3; /-> h1 : b % 2147483648 = a % 2147483648;  h2 : b / 4294967296 = a / 4294967296;  h3 : b / 2147483648 % 2 = 1 -/ omega
  obtain ⟨r, r1, r2⟩ : ∃ r < §23, a + (1 - a / §31 % 2) * §31 = r * 2 ^ 20 := ⟨a / §20 + (1 - a / §31 % 2) * §11, by clear o; /-> ⊢ a / 1048576 + (1 - a / 2147483648 % 2) * 2048 < 8388608 ∧ a + … = (a / 1048576 + (1 - a / 2147483648 % 2) * 2048) * 2 ^ 20 -/ omega⟩
  refine ⟨r, r1, by omega, fun y hy => ?_⟩
  --> y : ℕ;  hy : y / 256 = ps (T n) / 256
  --> ⊢ Has T (n + 1) y ↔ (r * 2 ^ (ps (T n) + 20)).testBit (y + 31) = true
  rw [add_comm _ 20, pow_add, ← mul_assoc, ← r2, o, has_succ, h y hy]
  --> ⊢ (a * 2 ^ ps (T n)).testBit (y + 31) = true ∨ ps (T n) = y ↔ ((a ||| 2 ^ 31) * 2 ^ ps (T n)).testBit (y + 31) = true
  simp only [Nat.testBit_mul_two_pow, Nat.testBit_or, Nat.testBit_two_pow, Bool.and_eq_true, Bool.or_eq_true, decide_eq_true_eq, and_or_left]
  --> ⊢ ps (T n) ≤ y + 31 ∧ a.testBit (y + 31 - ps (T n)) = true ∨ ps (T n) = y ↔ ps (T n) ≤ y + 31 ∧ a.testBit (y + 31 - ps (T n)) = true ∨ ps (T n) ≤ y + 31 ∧ 31 = y + 31 - ps (T n)
  exact or_congr_right (by clear * -; /-> ⊢ ps (T n) = y ↔ ps (T n) ≤ y + 31 ∧ 31 = y + 31 - ps (T n) -/ omega)

lemma extend_spec {n w l e g : ℕ} {ω : Env} (H : Ents T n) (G : Geo T n ω) (E : T (n + 1) = extend (upto T (n + 1)) (n + 1) n (T n) g)
    (h0 : T (n + 1) ≠ 0) (hn : n ≠ 0 ∧ n < 1023 ∧ l < 8 ∧ e < 4) (hg : g = w * §53 + (l * §50 + motion e + (ps (T n) - 256))) :
    Ents T (n + 1) ∧ Geo T (n + 1) (mv ω e) ∧ T (n + 1) / §53 = w ∧ lgz (T (n + 1)) = l ∧ dc (ps (T (n + 1))) = dc (ps (T n)) + st e := by
  have en : Ent T n := H.ent (by omega)
  have box := en.box
  --> box : 256 ≤ ps (T n) ∧ (ps (T n) / 256 ≤ n ∧ ps (T n) < 24576 ∧ ps (T n) / 256 % 2 = n % 2) ∧ 32 ≤ ps (T n) % 256 ∧ ps (T n) % 256 < 224
  obtain ⟨x, x1⟩ : ∃ x, x + 256 = ps (T n) + (e / 2 * 511 + e % 2) := ⟨_, Nat.sub_add_cancel (by omega)⟩
  have x2 : x / 256 + 1 = ps (T n) / 256 + e / 2 * 2 := by have he := hn.2.2.2; clear * - x1 box he; /-> he : e < 4 -/ interval_cases e <;> omega
  replace hg : g = w * §53 + l * §50 + e / 2 * §49 + x := by rw [hg, motion, show x = ps (T n) - 256 + (e / 2 * 511 + e % 2) by clear hg; omega]; /-> ⊢ w * 9007199254740992 + (l * 1125899906842624 + (e / 2 * 562949953421823 + e % 2) + (ps (T n) - 256)) = … + (ps (T n) - 256 + (e / 2 * 511 + e % 2)) -/ ring
  obtain ⟨-, -, g3, g4, g5, -⟩ := @unpack w l (e / 2) 0 0 x 0 g (by clear hg; omega) (by simpa only [zero_mul, add_zero] using hg)
  --> g3 : g / 562949953421312 % 2 = e / 2;  g4 : od g = 0;  g5 : ps g = x
  unfold extend at E; rw [g4, g5] at E; extract_lets src a v m at E
  --> src a v m : ℕ
  --> E : T (n + 1) = if x < 256 ∨ 24576 ≤ x ∨ 192 ≤ (x + 224) % 256 then g * 0 else g + (nb (upto T (n + 1) src) src (g / 562949953421312) * 549755813888 + m + v * 32768)
  split_ifs at E with c
  --> c : x < 256 ∨ 24576 ≤ x ∨ 192 ≤ (x + 224) % 256;  E : T (n + 1) = g * 0
  · exact (h0 E).elim
  --> c : ¬(x < 256 ∨ 24576 ≤ x ∨ 192 ≤ (x + 224) % 256)
  --> E : T (n + 1) = g + (nb (upto T (n + 1) src) src (g / 562949953421312) * 549755813888 + m + v * 32768)
  have hs : src = lastAt T (x / 256) n := (en.nb _).trans (by rw [g3, ← x2]; /-> ⊢ lastAt T (x / 256 + 1 - 1) n = lastAt T (x / 256) n -/ rfl)
  have ha := nb_last (l := x / 256) (up := g / §49) H (by rw [g3]; clear * - x2 hn; /-> ⊢ n = 0 ∨ e / 2 = 1 ∧ ps (T n) / 256 ≤ x / 256 ∨ e / 2 = 0 ∧ x / 256 ≤ ps (T n) / 256 -/ omega)
  --> ha : nb (T (lastAt T (x / 256) n)) (lastAt T (x / 256) n) (g / 562949953421312) = lastAt T (x / 256 + g / 562949953421312 % 2 * 2 - 1) n
  have r : src ≤ a → Row T _ _ (a * _) := align_spec H hs (by unfold ps at g5; clear * - g5 c; /-> g5 : g % 32768 = x  ⊢ 256 ≤ x ∧ g % 256 = x % 256 ∧ 32 ≤ x % 256 ∧ x % 256 < 224 -/ omega)
  --> r : src ≤ a → Row T (n + 1) (x / 256) (a * 2 ^ x)
  have v2 := has_lt T (n + 1) x
  --> v2 : has T (n + 1) x < 2
  have hv : v = has T (n + 1) x := by
    unfold v; split_ifs with b
    --> b : src ≤ a  ⊢ a / 2147483648 % 2 = has T (n + 1) x
    · exact (r b).bit 31 ⟨rfl, rfl⟩
    --> b : ¬src ≤ a  ⊢ scan (upto T (n + 1)) (n + 1) x % 2 = has T (n + 1) x
    · rw [scan_eq H] <;> clear * - c hn v2 <;> omega
  obtain ⟨k, k1, k2, k3⟩ : ∃ k < §23, m = k * §16 ∧ (ps (T (n + 1)) = x → k ≠ 0 → Row T (n + 1 + 1) (x / 256) (k * 2 ^ (x + 20))) := by
    unfold m; split_ifs with b
    swap; /-> b : ¬(src ≤ a ∧ a / 1048576 % 8388608 * 1048576 = a)  ⊢ ∃ k < 8388608, 0 = k * 65536 ∧ (ps (T (n + 1)) = x → k ≠ 0 → Row T (n + 1 + 1) (x / 256) (k * 2 ^ (x + 20))) -/ exact ⟨0, by simp⟩
    --> b : src ≤ a ∧ a / 1048576 % 8388608 * 1048576 = a
    --> ⊢ ∃ k < 8388608, (a + (1 - v) * 2147483648) / 16 = k * 65536 ∧ …
    rw [show v = _ from if_pos b.1]; replace r := r b.1; replace b := b.2; clear_value a; clear * - r b
    --> r : Row T (n + 1) (x / 256) (a * 2 ^ x);  b : a / 1048576 % 8388608 * 1048576 = a
    --> ⊢ ∃ k < 8388608, (a + (1 - a / 2147483648 % 2) * 2147483648) / 16 = k * 65536 ∧ …
    refine ⟨a / §20 + (1 - a / §31 % 2) * §11, by omega, by omega, ?_⟩
    --> ⊢ ps (T (n + 1)) = x → a / 1048576 + (1 - a / 2147483648 % 2) * 2048 ≠ 0 → Row T (n + 1 + 1) (x / 256) ((a / 1048576 + (1 - a / 2147483648 % 2) * 2048) * 2 ^ (x + 20))
    rintro rfl -
    --> r : Row T (n + 1) (ps (T (n + 1)) / 256) (a * 2 ^ ps (T (n + 1)))
    --> ⊢ Row T (n + 1 + 1) (ps (T (n + 1)) / 256) (… * 2 ^ (ps (T (n + 1)) + 20))
    obtain ⟨k, -, e, h⟩ := r.succ b
    --> k : ℕ;  e : (a + (1 - a / 2147483648 % 2) * 2147483648) / 16 = k * 65536
    --> h : Row T (n + 1 + 1) (ps (T (n + 1)) / 256) (k * 2 ^ (ps (T (n + 1)) + 20))
    rwa [show a / _ + _ = k by omega]
  have a1 := (rep_last T (x / 256 + e / 2 * 2 - 1) n).1.1
  --> a1 : lastAt T (x / 256 + e / 2 * 2 - 1) n < n + 1
  rw [hs, upto, if_pos (rep_last ..).1.1, ha, g3, k2, hv, hg] at E
  --> E : T (n + 1) = w * 9007199254740992 + l * 1125899906842624 + e / 2 * 562949953421312 + x + (lastAt T (x / 256 + e / 2 * 2 - 1) n * 549755813888 + k * 65536 + has T (n + 1) x * 32768)
  clear r hs ha hv k2 g3 g4 g5 hg m v a src
  obtain ⟨z1, z2, z3, z4, z5, z6, z7⟩ := unpack (by clear E; omega) E
  --> z1 : T (n + 1) / 9007199254740992 = w;  z2 : lgz (T (n + 1)) = l
  --> z3 : T (n + 1) / 562949953421312 % 2 = e / 2;  z4 : od (T (n + 1)) = has T (n + 1) x
  --> z5 : ps (T (n + 1)) = x;  z6 : rz (T (n + 1)) = k
  --> z7 : T (n + 1) / 549755813888 % 1024 = lastAt T (x / 256 + e / 2 * 2 - 1) n
  have D := dc_st box.2.2 hn.2.2.2 x1
  --> D : dc x = dc (ps (T n)) + st e
  refine ⟨⟨H.1, Nat.forall_lt_succ_right.2 ⟨H.2, ?_, ?_, ?_, fun u => ?_, ?_⟩⟩, fun z hz => ?_, z1, z2, z5 ▸ D⟩ <;> rw [z5]
  --> ⊢ 256 ≤ x ∧ (x / 256 ≤ n + 1 ∧ x < 24576 ∧ x / 256 % 2 = (n + 1) % 2) ∧ 32 ≤ x % 256 ∧ x % 256 < 224
  · clear * - c x2 box hn; omega
  --> ⊢ 1 < n + 1 → x / 256 + 1 = ps (T (n + 1 - 1)) / 256 ∨ x / 256 = ps (T (n + 1 - 1)) / 256 + 1
  · rw [Nat.add_sub_cancel]; clear * - x2 hn; /-> ⊢ 1 < n + 1 → x / 256 + 1 = ps (T n) / 256 ∨ x / 256 = ps (T n) / 256 + 1 -/ omega
  --> ⊢ od (T (n + 1)) = has T (n + 1) x
  · exact z4
  --> u : ℕ  ⊢ nb (T (n + 1)) (n + 1) u = lastAt T (x / 256 + u % 2 * 2 - 1) (n + 1)
  · rw [nb, z7, Nat.add_mod, z3, lastAt, z5]
    --> ⊢ min (lastAt T (x / 256 + e / 2 * 2 - 1) n + (e / 2 + u % 2) % 2 * 1024) (n + 1 - 1) = if x / 256 = x / 256 + u % 2 * 2 - 1 then n + 1 else lastAt T (x / 256 + u % 2 * 2 - 1) n
    clear * - x2 a1 hn c
    rw [if_neg (by omega)]
    --> ⊢ min (lastAt T (x / 256 + e / 2 * 2 - 1) n + (e / 2 + u % 2) % 2 * 1024) (n + 1 - 1) = lastAt T (x / 256 + u % 2 * 2 - 1) n
    by_cases c : u % 2 = e / 2
    --> c : u % 2 = e / 2
    · rw [c]; /-> ⊢ min (… + (e / 2 + e / 2) % 2 * 1024) (n + 1 - 1) = lastAt T (x / 256 + e / 2 * 2 - 1) n -/ omega
    --> c : ¬u % 2 = e / 2
    obtain _ | n := n
    --> hn : 0 ≠ 0 ∧ 0 < 1023 ∧ l < 8 ∧ e < 4;  x2 : x / 256 + 1 = ps (T 0) / 256 + e / 2 * 2
    --> a1 : lastAt T (x / 256 + e / 2 * 2 - 1) 0 < 0 + 1
    --> ⊢ min (lastAt T (x / 256 + e / 2 * 2 - 1) 0 + (e / 2 + u % 2) % 2 * 1024) (0 + 1 - 1) = lastAt T (x / 256 + u % 2 * 2 - 1) 0
    · omega
    --> hn : n + 1 ≠ 0 ∧ n + 1 < 1023 ∧ l < 8 ∧ e < 4;  x2 : x / 256 + 1 = ps (T (n + 1)) / 256 + e / 2 * 2
    --> a1 : lastAt T (x / 256 + e / 2 * 2 - 1) (n + 1) < n + 1 + 1
    --> ⊢ min (lastAt T (x / 256 + e / 2 * 2 - 1) (n + 1) + (e / 2 + u % 2) % 2 * 1024) (n + 1 + 1 - 1) = lastAt T (x / 256 + u % 2 * 2 - 1) (n + 1)
    · rw [lastAt.eq_2 T (x / 256 + u % 2 * 2 - 1), if_pos] <;> omega
  --> ⊢ rz (T (n + 1)) ≠ 0 → Row T (n + 1 + 1) (x / 256) (rz (T (n + 1)) * 2 ^ (x + 20))
  · exact z6 ▸ k3 z5
  --> z : Site;  hz : 1 ≤ z.1  ⊢ z - dc x ∈ mv ω e ↔ ∃ i < n + 1, dc (ps (T i)) = z
  · rw [D, sub_mem_mv, G z hz, Nat.exists_lt_succ_right, or_comm, eq_comm]
end

def outcome (y t hit q e w : ℕ) : ℕ :=
  if hit * od y = 1 then t * §24 + §15 else if ps y < 512 ∨ Outside q then 0 else if w = 0 ∨ e = 4 then w * §34 + (t * §24 + §15)
  else (w - 1) % 2048 * §53 + ((lgz y + hit) % 8 * §50 + motion e + (ps y - 256))

def guided (k : ℕ) (a : ℕ → ℕ) (b t y zc u : ℕ) : ℕ :=
  let here := ps y + (a 0 + 16512) - ps zc
  let hit := (if here - a (lgz y) = 16512 then 1 else 0) * if lgz y < k then 1 else 0
  let q := here - a (lgz y + hit)
  let x := choose_ (q % §15) (Task.mode hit (od y) * 4 + y / §62) (b + 16 * if lgz y + hit = k then 1 else 0) u
  outcome y t hit q (x / §20 % 8) (((y / §53 + 1) * (x % §20) + u % §18) / §18)

lemma exact_eq (r u : ℕ) : exact r u 0 1 =
    if pt (r * 5 + pick r u) ≤ u / §20 * §20 + 1048575 then 0 else pick r u * §20 + pt (r * 5 + pick r u) % §20 := by
  simp only [exact, zero_ne_one, one_ne_zero, false_and, if_false, pick.eq_1]

lemma half_lt (r e : ℕ) : half r e < §32 := by rw [half]; /-> ⊢ ((min (pt (r * 5 + e) / 2251799813685248) 4095 * 1048576 + pt (r * 5 + e) % 1048576) * if below r 1 ≤ below r 2 ∧ below r 2 ≤ below r 3 ∧ below r 3 ≤ below r 4 then 1 else 0) < 4294967296 -/ split <;> omega

lemma half_spec {r u i : ℕ} (h : u / §51 < half r i / §20) (hi : i < 4) (h1 : i ≠ 0 → half r (i - 1) / §20 < u / §51) :
    exact r u 0 1 = i * §20 + half r i % §20 := by
  unfold half at *; split_ifs at h h1 ⊢ with m
  swap; omega
  --> m : below r 1 ≤ below r 2 ∧ below r 2 ≤ below r 3 ∧ below r 3 ≤ below r 4
  --> h : u / 2251799813685248 < (min (pt (r * 5 + i) / 2251799813685248) 4095 * 1048576 + pt (r * 5 + i) % 1048576) * 1 / 1048576
  --> h1 : i ≠ 0 → (min (pt (r * 5 + (i - 1)) / 2251799813685248) 4095 * 1048576 + pt (r * 5 + (i - 1)) % 1048576) * 1 / 1048576 < u / 2251799813685248
  --> ⊢ exact r u 0 1 = i * 1048576 + (min (pt (r * 5 + i) / 2251799813685248) 4095 * 1048576 + pt (r * 5 + i) % 1048576) * 1 % 1048576
  have a : ¬pt (r * 5 + i) / §20 ≤ u / §20 := by clear * - h; omega
  have b (e : i ≠ 0) : pt (r * 5 + (i - 1)) / §20 ≤ u / §20 := by have := h1 e; clear * - this h; /-> this : (min (pt (r * 5 + (i - 1)) / 2251799813685248) 4095 * 1048576 + pt (r * 5 + (i - 1)) % 1048576) * 1 / 1048576 < u / 2251799813685248 -/ omega
  have c (x a : ℕ) : x ≤ a * §20 + 1048575 ↔ x / §20 ≤ a := by clear * -; omega
  have k (e) (he : e < 4) : pt (r * 5 + e) / §20 ≤ u / §20 ↔ e < i := by
    simp only [below, Nat.reduceSub, Nat.reduceEqDiff, if_false] at m
    --> m : pt (r * 5 + 0) / 1048576 ≤ pt (r * 5 + 1) / 1048576 ∧ pt (r * 5 + 1) / 1048576 ≤ pt (r * 5 + 2) / 1048576 ∧ pt (r * 5 + 2) / 1048576 ≤ pt (r * 5 + 3) / 1048576
    obtain ⟨f, hf⟩ : ∃ f : ℕ → ℕ, ∀ e, pt (r * 5 + e) / §20 = f e := ⟨_, fun _ => rfl⟩
    simp only [hf] at m a b ⊢; generalize u / §20 = u at *; clear * - m a b hi he
    --> m : f 0 ≤ f 1 ∧ f 1 ≤ f 2 ∧ f 2 ≤ f 3;  a : ¬f i ≤ u;  b : i ≠ 0 → f (i - 1) ≤ u  ⊢ f e ≤ u ↔ e < i
    interval_cases i <;> simp at b <;> interval_cases e <;> omega
  have : pick r u = i := by
    have := k 0; simp only [add_zero] at this
    --> this : 0 < 4 → (pt (r * 5) / 1048576 ≤ u / 1048576 ↔ 0 < i)
    simp only [pick, c, k, this, Nat.reduceLT]; clear * - hi; /-> ⊢ ((((if 0 < i then 1 else 0) + if 1 < i then 1 else 0) + if 2 < i then 1 else 0) + if 3 < i then 1 else 0) = i -/ interval_cases i <;> rfl
  rw [exact_eq, this, if_neg (by rwa [c]), mul_one, Nat.mul_add_mod_self_right, Nat.mod_mod]

lemma choose_eq (q k a u : ℕ) : choose_ q k a u = exact (row q k a) u 0 1 := by
  simp only [choose_, zero_ne_one, false_and, if_false, ← row.eq_1, Nat.sub_zero]
  generalize row q k a = r
  --> r : ℕ  ⊢ (long)
  have p (j) (h : j < 2) : PF (2 * r + j) / §32 = half r (j * 2 + 1) ∧ PF (2 * r + j) % §32 = half r (j * 2) := by
    have := half_lt r (j * 2)
    --> this : half r (j * 2) < 4294967296
    rw [PF, show (2 * r + j) / 2 = r by omega, show (2 * r + j) % 2 = j by omega]; /-> ⊢ (half r (j * 2) + half r (j * 2 + 1) * 4294967296) / 4294967296 = half r (j * 2 + 1) ∧ (half r (j * 2) + half r (j * 2 + 1) * 4294967296) % 4294967296 = half r (j * 2) -/ omega
  rw [show PF (2 * r) / §52 = half r 1 / §20 by have := (p 0 two_pos).1; simp only [add_zero, zero_mul, zero_add] at this; /-> this : PF (2 * r) / 4294967296 = half r 1 -/ omega]
  generalize hj : ite (half r 1 / _ < _) 1 0 = j
  --> j : ℕ;  hj : (if half r 1 / 1048576 < u / 2251799813685248 then 1 else 0) = j  ⊢ (long)
  replace hj : j = 0 ∨ j = 1 ∧ half r 1 / §20 < u / §51 := by split at hj <;> omega
  rw [(p j (by omega)).1, (p j (by omega)).2]
  refine ite_eq_left_iff.2 fun h => .symm ?_
  --> h : ¬((half r (j * 2 + 1) * if half r (j * 2) / 1048576 < u / 2251799813685248 then 1 else 0) + half r (j * 2) * (1 - if half r (j * 2) / 1048576 < u / 2251799813685248 then 1 else 0)) / 1048576 ≤ u / 2251799813685248
  --> ⊢ exact r u 0 1 = (2 * j + if half r (j * 2) / 1048576 < u / 2251799813685248 then 1 else 0) * 1048576 + ((half r (j * 2 + 1) * if half r (j * 2) / 1048576 < u / 2251799813685248 then 1 else 0) + half r (j * 2) * (1 - if half r (j * 2) / 1048576 < u / 2251799813685248 then 1 else 0)) % 1048576
  split_ifs at h ⊢ with c <;> simp only [mul_one, mul_zero, Nat.sub_self, Nat.sub_zero, add_zero, zero_add, not_le, mul_comm 2] at h ⊢
  --> c : half r (j * 2) / 1048576 < u / 2251799813685248
  --> h : u / 2251799813685248 < half r (j * 2 + 1) / 1048576
  --> ⊢ exact r u 0 1 = (j * 2 + 1) * 1048576 + half r (j * 2 + 1) % 1048576
  · exact half_spec h (by omega) fun _ => by rwa [Nat.add_sub_cancel]
  --> c : ¬half r (j * 2) / 1048576 < u / 2251799813685248
  --> h : u / 2251799813685248 < half r (j * 2) / 1048576
  --> ⊢ exact r u 0 1 = j * 2 * 1048576 + half r (j * 2) % 1048576
  · exact half_spec h (by omega) fun _ => by rw [show j * 2 - 1 = 1 by omega]; /-> x✝ : j * 2 ≠ 0  ⊢ half r 1 / 1048576 < u / 2251799813685248 -/ omega

lemma choose_spec (y t h q k a w u : ℕ) : outcome y t h q (choose_ (q % §15) k a u / §20 % 8) ((w * (choose_ (q % §15) k a u % §20) + u % §18) / §18) =
    outcome y t h q (pick (row q k a) u) (neww (row q k a) w u) := by
  refine if_congr .rfl rfl (ite_congr rfl (fun _ => rfl) fun hq => ?_)
  --> hq : ¬(ps y < 512 ∨ Outside q)  ⊢ (long)
  rw [q.mod_eq_of_lt (by omega), choose_eq, exact_eq, neww]; generalize row q k a = r
  --> r : ℕ  ⊢ (long)
  have := pick_lt r u
  --> this : pick r u < 5  ⊢ (long)
  by_cases c : pt (r * 5 + pick r u) ≤ u / §20 * §20 + 1048575
  --> c : pt (r * 5 + pick r u) ≤ u / 1048576 * 1048576 + 1048575  ⊢ (long)
  · simp only [c, if_true, Nat.zero_mod, mul_zero, zero_add, Nat.mod_div_self, true_or]
  --> c : ¬pt (r * 5 + pick r u) ≤ u / 1048576 * 1048576 + 1048575  ⊢ (long)
  · rw [if_neg c, if_neg c, Nat.mul_add_mod_self_right, Nat.mod_mod, show (_ + _) / §20 % 8 = pick r u by omega]

def site (s : ℕ) : Site := dc s - (32, 32)

lemma guided_spec {P : Task} (H : P.OK) {a : ℕ → ℕ} (ha : ∀ j, P.tg j = site (a j) ∧ a j % 256 < 64) {b t z zc g : ℕ} {ω : Env}
    (hz : 32 ≤ ps z % 256 ∧ ps z % 256 < 224) (hc : 32 ≤ ps zc % 256 ∧ ps zc % 256 < 224) (ho : od z = seenAt ω 0)
    (hb : 512 ≤ ps z → b = Task.two ω 0 + 4 * Task.two ω 2) (hw : z / §53 < 2 ^ 11) {x : Site} (hx : x = P.tg 0 - dc (ps zc) + dc (ps z))
    (n : ℕ) (d : Draw) (hg : g = guided P.k a b t z zc (randint d 0 (2 ^ 63))) (h3 : g ≠ 0) : ∃ w l e,
    let I := P.ideal (n + 1) (lgz z) (z / §53 + 1) ω x d
    w ≤ 2 ^ 11 ∧ g = w * §34 + (t * §24 + §15) ∧ I = 1 / 3 + P.fin w ω (randint d 1) ∨
    (w < 2 ^ 11 ∧ l < 8 ∧ e < 4) ∧ g = w * §53 + (l * §50 + motion e + (ps z - 256)) ∧
      I = 1 / 3 + P.ideal n l (w + 1) (mv ω e) (x + st e) (re (· + 1) d) := by
  have key (l) : ps z + (a 0 + 16512) - ps zc - a l = idx (x - P.tg l) ∧ (idx (x - P.tg l) = 16512 ↔ x = P.tg l) ∧
      ¬((x - P.tg l).2 < -255 ∨ 255 < (x - P.tg l).2) := by
    have h0 := (ha 0).2; have hl := (ha l).2
    --> h0 : a 0 % 256 < 64;  hl : a l % 256 < 64
    simp only [hx, (ha _).1, site, dc, idx, cd, Prod.mk_sub_mk, Prod.mk_add_mk, Prod.ext_iff]
    clear * - h0 hl hz hc; omega
  have e1 : (if x = P.tg (lgz z) then 1 else 0) * (if lgz z < P.k then 1 else 0) = P.hit (lgz z) x := by rw [ite_zero_mul_ite_zero]; /-> ⊢ (if x = P.tg (lgz z) ∧ lgz z < P.k then 1 * 1 else 0) = P.hit (lgz z) x -/ rfl
  have e2 : seenAt ω 0 = 1 ↔ 0 ∈ ω := by simp [seenAt]
  simp only [guided.eq_1, choose_spec, (key _).1, (key _).2.1, e1] at hg
  simp only [outcome, ho, mul_eq_one, e2] at hg
  simp only [Task.ideal, Task.Far, (key _).2.2, or_false]
  clear key hx hz hc ho e1 e2
  have f0 (u) : P.fin 0 ω u = 0 := by simp [Task.fin, rounded_zero]
  by_cases c1 : P.hit (lgz z) x = 1 ∧ 0 ∈ ω
  --> c1 : P.hit (lgz z) x = 1 ∧ 0 ∈ ω  ⊢ (long)
  · exact ⟨0, 0, 0, .inl (by simp [hg, c1, f0])⟩
  --> c1 : ¬(P.hit (lgz z) x = 1 ∧ 0 ∈ ω)  ⊢ (long)
  obtain ⟨c0, c2⟩ := not_or.1 fun c => h3 (hg.trans ((if_neg c1).trans (if_pos c)))
  --> c0 : ¬ps z < 512;  c2 : ¬Outside (idx (x - P.tg (lgz z + P.hit (lgz z) x)))  ⊢ (long)
  obtain ⟨m, rfl, r2, -⟩ := Task.mode_spec c1
  --> r2 : Task.mode (P.hit (lgz z) x) (seenAt ω 0) < 3  ⊢ (long)
  rw [if_neg c1, if_neg (not_or_intro c0 c2), hb (by omega), show z / §62 = (z / §53 + 1 - 1) / 512 by clear * -; omega] at hg
  rw [if_neg c1, if_neg c2]
  generalize randint d 0 (2 ^ 63) = u at *; generalize e : row _ _ _ = r at *
  --> u r : ℕ
  --> e : row (idx (x - P.tg (lgz z + P.hit (lgz z) x))) (Task.mode (P.hit (lgz z) x) (seenAt ω 0) * 4 + (z / 9007199254740992 + 1 - 1) / 512) (Task.two ω 0 + 4 * Task.two ω 2 + 16 * if lgz z + P.hit (lgz z) x = P.k then 1 else 0) = r
  --> hg : g = if neww r (z / 9007199254740992 + 1) u = 0 ∨ pick r u = 4 then neww r (z / 9007199254740992 + 1) u * 17179869184 + (t * 16777216 + 32768) else (neww r (z / 9007199254740992 + 1) u - 1) % 2048 * 9007199254740992 + ((lgz z + P.hit (lgz z) x) % 8 * 1125899906842624 + motion (pick r u) + (ps z - 256))
  --> ⊢ (long)
  have hn : neww r (z / §53 + 1) u ≤ 2 ^ 11 := e ▸ neww_le (row_fair H.S c2 r2 hw _) u
  generalize neww _ _ _ = w at *
  --> w : ℕ
  --> hg : g = if w = 0 ∨ pick r u = 4 then w * 17179869184 + (t * 16777216 + 32768) else (w - 1) % 2048 * 9007199254740992 + …
  --> hn : w ≤ 2 ^ 11  ⊢ (long)
  by_cases c3 : w = 0 ∨ pick r u = 4
  --> c3 : w = 0 ∨ pick r u = 4  ⊢ (long)
  · refine ⟨w, 0, 0, .inl ⟨hn, hg.trans (if_pos c3), ?_⟩⟩
    --> ⊢ (1 / 3 + if w = 0 then 0 else if pick r u = 4 then P.fin w ω (randint (re (fun x => x + 1) d) 0) else P.ideal n (lgz z + P.hit (lgz z) x) w (mv ω (pick r u)) (x + st (pick r u)) (re (fun x => x + 1) d)) = 1 / 3 + P.fin w ω (randint d 1)
    by_cases c : w = 0
    --> c : w = 0
    · simp [c, f0]
    --> c : ¬w = 0
    · simp [c, c3.resolve_left c]; /-> ⊢ P.fin w ω (randint (re (fun x => x + 1) d) 0) = P.fin w ω (randint d 1) -/ rfl
  --> c3 : ¬(w = 0 ∨ pick r u = 4)  ⊢ (long)
  have hl : lgz z + P.hit (lgz z) x < 8 := by
    clear * - H; have := H.k; have : lgz z < 8 := Nat.mod_lt _ (by simp)
    obtain _ | ⟨_, -, _⟩ := P.hit_cases (lgz z) x <;> omega
  have w1 : w - 1 < 2048 := by clear * - hn; omega
  rw [if_neg c3, Nat.mod_eq_of_lt hl, Nat.mod_eq_of_lt w1] at hg
  --> hg : g = (w - 1) * 9007199254740992 + ((lgz z + P.hit (lgz z) x) * 1125899906842624 + motion (pick r u) + (ps z - 256))
  --> ⊢ (long)
  rw [not_or] at c3
  --> c3 : ¬w = 0 ∧ ¬pick r u = 4  ⊢ (long)
  exact ⟨_, _, _, .inr ⟨⟨w1, hl, (Nat.le_of_lt_succ (pick_lt r u)).lt_of_ne c3.2⟩, hg, by rw [if_neg c3.1, if_neg c3.2, Nat.sub_one_add_one c3.1]⟩⟩

def choice (k : ℕ) (a : ℕ → ℕ) (z0 : ℕ) (d : Draw) (B : ℕ → ℕ) (c i j z : ℕ) : ℕ :=
  if i ≤ c then z0 + digit (randint d (2 * ((c - i) / 16)) 10000000000000000 / ten ((c - i) % 16) % 10 * 2 + od z) + (ps z - 256)
  else guided k a (around B i j z) j z (B c) (randint d (2 * (i - c) - 1) §63)

/-- The recurrence of the program's table `T`. -/
def IsTrail (k : ℕ) (a : ℕ → ℕ) (z0 : ℕ) (d : Draw) (c : ℕ) (T : ℕ → ℕ) : Prop := ∀ i, T i =
  let j := (i + 1023) % 1024
  let z := upto T i j
  if ps z = 0 then if i = 1 then z0 + 134218112 else z else extend (upto T i) i j z (choice k a z0 d (upto T i) c i j z)

lemma digit_dir (u : ℕ) {o : ℕ} (h : o < 2) : digit (u * 2 + o) = motion (dir u o) := by
  rw [digit, show (u * 2 + o) / 2 = u by omega, show (u * 2 + o) % 2 = o by omega, motion, dir]

lemma digit_eq {d : Draw} {ν i : ℕ} (hd : Words d ν) (hi : i < 592) :
    randint d (2 * (i / 16)) 10000000000000000 / ten (i % 16) % 10 = ν / 10 ^ i % 10 := by
  have h := Nat.mod_lt i (by simp : 0 < 16)
  --> h : i % 16 < 16
  rw [hd _ (by omega), (by decide +kernel : ∀ j < 16, ten j = 10 ^ j) _ h, ← pow_mul_pow_sub 10 h.le, Nat.mod_mul_right_div_self,
    Nat.mod_mod_of_dvd _ (dvd_pow_self _ (by omega)), Nat.div_div_eq_div_mul, ← pow_add, Nat.div_add_mod]

theorem trail_spec {P : Task} (H : P.OK) {a T : ℕ → ℕ} (ha : ∀ j, P.tg j = site (a j) ∧ a j % 256 < 64) {d : Draw}
    {ν s w c n : ℕ} (hT : IsTrail P.k a (w * §53) d (c + 1) T) (hd : Words d ν) (hw : w < 2 ^ 11) (hc : c ≤ 576)
    (hs : ∀ z ∈ env s (ν / 10 ^ c), z.1 < 0) (hn : c + 1 + n < 1024) {e : ℕ} (he : e = T (c + 1 + n)) (h1 : e % §16 = §15) :
    ∃ ω, Ents T (pv e) ∧ Geo T (pv e) ω ∧ pv e ≠ 0 ∧ e / §34 ≤ 2 ^ 11 ∧
      P.ideal 1024 0 (w + 1) (env (s + c) ν) (P.tg 0) (re (2 * · + 1) d) ≤
        (pv e - c) / 3 + P.fin (e / §34) ω (randint d (2 * (pv e - (c + 1)) + 3)) := by
  have T0 : T 0 = 0 := by simpa [upto, ps] using hT 0
  have T1 : T 1 = w * §53 + 134218112 := by simpa [upto, ps, T0] using hT 1
  have R (j) (hj : j ≠ 0 ∧ j < 1023) : T (j + 1) = if ps (T j) = 0 then T j else
      extend (upto T (j + 1)) (j + 1) j (T j) (choice P.k a (w * §53) d (upto T (j + 1)) (c + 1) (j + 1) j (T j)) := by
    simp only [hT (j + 1), show (j + 1 + 1023) % 1024 = j by omega, upto.eq_1 _ _ j, lt_add_one, if_true, Nat.add_eq_right, hj.1, if_false]
  have stuck (j) (hj : j ≤ c + n) (z : ps (T (j + 1)) = 0) : e = T (j + 1) := he ▸
    Nat.le_induction (m := j + 1) (P := fun i _ => i < 1024 → T i = T (j + 1)) (fun _ => rfl)
      (fun i _ ih _ => by rw [R i (by omega), ih (by omega), if_pos z]) _ (by omega) hn
  have nz (j) (hj : j ≤ c + n) : T (j + 1) ≠ 0 := by have := stuck j hj; unfold ps at this; /-> this : T (j + 1) % 32768 = 0 → e = T (j + 1) -/ omega
  replace R {j} (E : Ents T (j + 1)) (hj : j < c + n) := (R (j + 1) (by omega)).trans (if_neg (by have := (E.2 j (by omega)).box.1; /-> j : ℕ;  E : Ents T (j + 1);  hj : j < c + n;  this : 256 ≤ ps (T (j + 1))  ⊢ ¬ps (T (j + 1)) = 0 -/ omega))
  --> R : ∀ {j : ℕ}, Ents T (j + 1) → j < c + n → T (j + 1 + 1) = extend (upto T (j + 1 + 1)) (j + 1 + 1) (j + 1) (T (j + 1)) (choice P.k a (w * 9007199254740992) d (upto T (j + 1 + 1)) (c + 1) (j + 1 + 1) (j + 1) (T (j + 1)))
  have stop (B i j z) {g} (h : ps g = 0) : extend B i j z g = g * od g := if_pos (.inl (by omega))
  have pre (j) (hj : j ≤ c) : Ents T (j + 1) ∧ Geo T (j + 1) (env (s + j) (ν / 10 ^ (c - j))) ∧ T (j + 1) / §53 = w ∧ lgz (T (j + 1)) = 0 := by
    induction j with
    | zero =>
      --> hj : 0 ≤ c
      --> ⊢ Ents T (0 + 1) ∧ Geo T (0 + 1) (env (s + 0) (ν / 10 ^ (c - 0))) ∧ T (0 + 1) / 9007199254740992 = w ∧ lgz (T (0 + 1)) = 0
      obtain ⟨z1, z2, -, z4, z5, z6, -⟩ := @unpack w 0 0 0 2048 384 0 (T 1) (by simp) (by rw [T1, add_assoc, add_assoc, add_assoc, Nat.add_left_cancel_iff]; /-> ⊢ 134218112 = 0 * 1125899906842624 + (0 * 562949953421312 + (384 + (0 * 549755813888 + 2048 * 65536 + 0 * 32768))) -/ norm_num)
      --> z1 : T 1 / 9007199254740992 = w;  z2 : lgz (T 1) = 0;  z4 : od (T 1) = 0;  z5 : ps (T 1) = 384
      --> z6 : rz (T 1) = 2048
      have : ps (T 0) = 0 := by rw [T0]; /-> ⊢ ps 0 = 0 -/ rfl
      refine ⟨⟨T0, fun j hj => ?_⟩, fun z hz => iff_of_false (fun h => ?_) ?_, z1, z2⟩
      --> hj : j < 0 + 1  ⊢ Ent T (j + 1)
      · obtain rfl : j = 0 := by omega
        --> ⊢ Ent T (0 + 1)
        refine ⟨by simp [z5], by simp, by simp [z4, z5, has, Has, this], by simp [z5, nb, lastAt]; omega, fun _ y _ => ?_⟩
        --> x✝¹ : rz (T (0 + 1)) ≠ 0;  y : ℕ;  x✝ : y / 256 = ps (T (0 + 1)) / 256
        --> ⊢ Has T (0 + 1 + 1) y ↔ (rz (T (0 + 1)) * 2 ^ (ps (T (0 + 1)) + 20)).testBit (y + 31) = true
        rw [z5, z6, show 2048 = 2 ^ 11 from rfl, ← pow_add, Nat.testBit_two_pow, has_succ]; simp [Has, this, z5] at *; /-> hw : w < 2048;  nz : ∀ j ≤ c + n, ¬T (j + 1) = 0;  hs : ∀ (a b : ℤ), (a, b) ∈ env s (ν / 10 ^ c) → a < 0;  hj✝ z5 this hj : True;  x✝¹ : ¬rz (T 1) = 0;  x✝ : y / 256 = 1  ⊢ 0 = y ∨ 384 = y ↔ y = 384 -/ omega
      --> z : Site;  hz : 1 ≤ z.1;  h : z - dc (ps (T (0 + 1))) ∈ env (s + 0) (ν / 10 ^ (c - 0))  ⊢ False
      · have := hs _ h; simp [z5, dc] at this; /-> this : z.1 < 1 -/ omega
      --> z : Site;  hz : 1 ≤ z.1  ⊢ ¬∃ i < 0 + 1, dc (ps (T i)) = z
      · simp [this, dc]; rintro rfl; /-> hz : 1 ≤ (0, 0).1  ⊢ False -/ simp at hz
    | succ j ih =>
      --> ih : j ≤ c → Ents T (j + 1) ∧ Geo T (j + 1) (env (s + j) (ν / 10 ^ (c - j))) ∧ T (j + 1) / 9007199254740992 = w ∧ lgz (T (j + 1)) = 0
      --> hj : j + 1 ≤ c
      --> ⊢ Ents T (j + 1 + 1) ∧ Geo T (j + 1 + 1) (env (s + (j + 1)) (ν / 10 ^ (c - (j + 1)))) ∧ T (j + 1 + 1) / 9007199254740992 = w ∧ lgz (T (j + 1 + 1)) = 0
      obtain ⟨E, g, -⟩ := ih (by omega)
      --> E : Ents T (j + 1);  g : Geo T (j + 1) (env (s + j) (ν / 10 ^ (c - j)))
      have d4 (u o) : dir u o < 4 := by unfold dir; /-> ⊢ (((if 1 ≤ u then 1 else 0) + if 3 ≤ u then 1 else 0) + if 4 + 3 * o ≤ u then 1 else 0) < 4 -/ split_ifs <;> omega
      rw [← add_assoc s, env, Nat.div_div_eq_div_mul, ← pow_succ, show c - (j + 1) + 1 = c - j by omega]
      --> ⊢ Ents T (j + 1 + 1) ∧ Geo T (j + 1 + 1) (mv (env (s + j) (ν / 10 ^ (c - j))) (dir (ν / 10 ^ (c - (j + 1)) % 10) (seenAt (env (s + j) (ν / 10 ^ (c - j))) 0))) ∧ …
      refine (extend_spec E g (R E (by omega)) (nz _ (by omega)) ⟨by omega, by omega, by omega, d4 ..⟩ ?_).imp_right (.imp_right (.imp_right And.left))
      --> ⊢ choice P.k a (w * 9007199254740992) d (upto T (j + 1 + 1)) (c + 1) (j + 1 + 1) (j + 1) (T (j + 1)) = w * 9007199254740992 + (0 * 1125899906842624 + motion … + (ps (T (j + 1)) - 256))
      rw [choice, if_pos (by omega), digit_eq hd (by omega), digit_dir (o := od _) _ (Nat.mod_lt _ two_pos), g.old (E.ent (by omega)),
        zero_mul, zero_add, add_assoc, Nat.add_sub_add_right]
  have fwd (r t ω) (ht : t + r = n) (E : Ents T (c + t + 1)) (g : Geo T (c + t + 1) ω) (hw : T (c + t + 1) / §53 < 2 ^ 11) :
      ∃ ω', Ents T (pv e) ∧ Geo T (pv e) ω' ∧ pv e ≠ 0 ∧ e / §34 ≤ 2 ^ 11 ∧ P.ideal (1023 - t + 1) (lgz (T (c + t + 1)))
        (T (c + t + 1) / §53 + 1) ω (P.tg 0 - dc (ps (T (c + 1))) + dc (ps (T (c + t + 1)))) (re (fun j => 2 * (t + j) + 1) d) ≤
        (pv e - (c + t : ℕ)) / 3 + P.fin (e / §34) ω' (randint d (2 * (pv e - (c + 1)) + 3)) := by
    induction r generalizing t ω with
    --> ht : t + 0 = n
    | zero => have := (E.ent (j := c + 1 + n) (by omega)).box.1; unfold ps at this; /-> this : 256 ≤ T (c + 1 + n) % 32768 -/ omega
    | succ r ih =>
      --> ht : t + (r + 1) = n
      have h := R E (by omega)
      --> h : T (c + t + 1 + 1) = extend (upto T (c + t + 1 + 1)) (c + t + 1 + 1) (c + t + 1) (T (c + t + 1)) (choice P.k a (w * 9007199254740992) d (upto T (c + t + 1 + 1)) (c + 1) (c + t + 1 + 1) (c + t + 1) (T (c + t + 1)))
      have z := nz (c + t + 1) (by omega)
      --> z : T (c + t + 1 + 1) ≠ 0
      generalize hg : choice _ _ _ _ _ _ _ _ _ = G at h
      --> G : ℕ
      --> hg : choice P.k a (w * 9007199254740992) d (upto T (c + t + 1 + 1)) (c + 1) (c + t + 1 + 1) (c + t + 1) (T (c + t + 1)) = G
      --> h : T (c + t + 1 + 1) = extend (upto T (c + t + 1 + 1)) (c + t + 1 + 1) (c + t + 1) (T (c + t + 1)) G
      rw [choice, if_neg (by omega), upto, if_pos (by omega), show 2 * _ - 1 = 2 * t + 1 by omega] at hg
      --> hg : guided P.k a (around (upto T (c + t + 1 + 1)) (c + t + 1 + 1) (c + t + 1) (T (c + t + 1))) (c + t + 1) (T (c + t + 1)) (T (c + 1)) (randint d (2 * t + 1) 9223372036854775808) = G
      obtain ⟨v, l, m, ⟨k1, k2, k3⟩ | ⟨k1, k2, k3⟩⟩ := guided_spec H ha (E.2 (c + t) (by omega)).box.2.2 (E.2 c (by omega)).box.2.2
        (g.old (E.ent (by omega))) (around_eq E g (by omega)) hw rfl (1023 - t) (re (fun j => 2 * (t + j) + 1) d) hg.symm
        (fun e => z (by rw [h, e, stop _ _ _ _ rfl, zero_mul])) <;> rw [k3]
      --> v l m : ℕ;  k1 : v ≤ 2 ^ 11;  k2 : G = v * 17179869184 + ((c + t + 1) * 16777216 + 32768)
      --> k3 : P.ideal (1023 - t + 1) (lgz (T (c + t + 1))) (T (c + t + 1) / 9007199254740992 + 1) ω (P.tg 0 - dc (ps (T (c + 1))) + dc (ps (T (c + t + 1)))) (re (fun j => 2 * (t + j) + 1) d) = 1 / 3 + P.fin v ω (randint (re (fun j => 2 * (t + j) + 1) d) 1)
      --> ⊢ ∃ ω', Ents T (pv e) ∧ Geo T (pv e) ω' ∧ pv e ≠ 0 ∧ e / 17179869184 ≤ 2 ^ 11 ∧ 1 / 3 + P.fin v ω (randint (re (fun j => 2 * (t + j) + 1) d) 1) ≤ …
      · obtain ⟨p1, p2, p3, p4⟩ : ps G = 0 ∧ od G = 1 ∧ pv G = c + t + 1 ∧ G / §34 = v := by clear * - k2 ht hn; unfold ps od pv; /-> ⊢ G % 32768 = 0 ∧ G / 32768 % 2 = 1 ∧ G / 16777216 % 1024 = c + t + 1 ∧ G / 17179869184 = v -/ omega
        rw [stop _ _ _ _ p1, p2, mul_one] at h
        --> h : T (c + t + 1 + 1) = G
        rw [stuck _ (by omega) (h ▸ p1), h, p3, p4, show randint (re (fun j => 2 * (t + j) + 1) d) 1 = randint d (2 * (t + 1) + 1) from rfl, show 2 * (c + t + 1 - (c + 1)) + 3 = 2 * (t + 1) + 1 by omega]
        --> ⊢ ∃ ω', Ents T (c + t + 1) ∧ Geo T (c + t + 1) ω' ∧ c + t + 1 ≠ 0 ∧ v ≤ 2 ^ 11 ∧ 1 / 3 + P.fin v ω (randint d (2 * (t + 1) + 1)) ≤ (↑(c + t + 1) - ↑(c + t)) / 3 + P.fin v ω' (randint d (2 * (t + 1) + 1))
        exact ⟨ω, E, g, by omega, k1, by push_cast; /-> ⊢ … ≤ (↑c + ↑t + 1 - (↑c + ↑t)) / 3 + P.fin v ω (randint d (2 * (t + 1) + 1)) -/ linarith only⟩
      --> v l m : ℕ;  k1 : v < 2 ^ 11 ∧ l < 8 ∧ m < 4
      --> k2 : G = v * 9007199254740992 + (l * 1125899906842624 + motion m + (ps (T (c + t + 1)) - 256))
      --> k3 : P.ideal (1023 - t + 1) (lgz (T (c + t + 1))) (T (c + t + 1) / 9007199254740992 + 1) ω (P.tg 0 - dc (ps (T (c + 1))) + dc (ps (T (c + t + 1)))) (re (fun j => 2 * (t + j) + 1) d) = 1 / 3 + P.ideal (1023 - t) l (v + 1) (mv ω m) (P.tg 0 - dc (ps (T (c + 1))) + dc (ps (T (c + t + 1))) + st m) (re (fun x => x + 1) (re (fun j => 2 * (t + j) + 1) d))
      --> ⊢ ∃ ω', Ents T (pv e) ∧ Geo T (pv e) ω' ∧ pv e ≠ 0 ∧ e / 17179869184 ≤ 2 ^ 11 ∧ 1 / 3 + P.ideal (1023 - t) l (v + 1) (mv ω m) (P.tg 0 - dc (ps (T (c + 1))) + dc (ps (T (c + t + 1))) + st m) (re (fun x => x + 1) (re (fun j => 2 * (t + j) + 1) d)) ≤ …
      obtain ⟨E', g', rfl, rfl, D⟩ := extend_spec E g h z (by omega) k2
      --> E' : Ents T (c + t + 1 + 1);  g' : Geo T (c + t + 1 + 1) (mv ω m)
      --> D : dc (ps (T (c + t + 1 + 1))) = dc (ps (T (c + t + 1))) + st m
      --> k1 : T (c + t + 1 + 1) / 9007199254740992 < 2 ^ 11 ∧ lgz (T (c + t + 1 + 1)) < 8 ∧ m < 4
      --> k2 : G = T (c + t + 1 + 1) / 9007199254740992 * 9007199254740992 + (lgz (T (c + t + 1 + 1)) * 1125899906842624 + motion m + (ps (T (c + t + 1)) - 256))
      --> k3 : … = 1 / 3 + P.ideal (1023 - t) (lgz (T (c + t + 1 + 1))) (T (c + t + 1 + 1) / 9007199254740992 + 1) (mv ω m) … …
      --> ⊢ ∃ ω', Ents T (pv e) ∧ Geo T (pv e) ω' ∧ pv e ≠ 0 ∧ e / 17179869184 ≤ 2 ^ 11 ∧ 1 / 3 + P.ideal (1023 - t) (lgz (T (c + t + 1 + 1))) (T (c + t + 1 + 1) / 9007199254740992 + 1) (mv ω m) … … ≤ …
      refine (ih (t + 1) _ (by omega) E' g' k1.1).imp fun _ => .imp_right (.imp_right (.imp_right (.imp_right fun i => ?_)))
      --> i : P.ideal (1023 - (t + 1) + 1) (lgz (T (c + (t + 1) + 1))) (T (c + (t + 1) + 1) / 9007199254740992 + 1) (mv ω m) (P.tg 0 - dc (ps (T (c + 1))) + dc (ps (T (c + (t + 1) + 1)))) (re (fun j => 2 * (t + 1 + j) + 1) d) ≤ (↑(pv e) - ↑(c + (t + 1))) / 3 + P.fin (e / 17179869184) x✝ (randint d (2 * (pv e - (c + 1)) + 3))
      --> ⊢ … ≤ (↑(pv e) - ↑(c + t)) / 3 + P.fin (e / 17179869184) x✝ …
      rw [← add_assoc c, D, ← add_assoc, show 1023 - (t + 1) + 1 = 1023 - t by omega] at i
      --> i : P.ideal (1023 - t) (lgz (T (c + t + 1 + 1))) (T (c + t + 1 + 1) / 9007199254740992 + 1) (mv ω m) (P.tg 0 - dc (ps (T (c + 1))) + dc (ps (T (c + t + 1))) + st m) … ≤ (↑(pv e) - ↑(c + t + 1)) / 3 + …
      simp only [add_right_comm t 1] at i
      --> i : P.ideal (1023 - t) (lgz (T (c + t + 1 + 1))) … (mv ω m) … (re (fun j => 2 * (t + j + 1) + 1) d) ≤ …
      exact (add_le_add le_rfl i).trans_eq (by push_cast; /-> ⊢ 1 / 3 + ((↑(pv e) - (↑c + ↑t + 1)) / 3 + …) = (↑(pv e) - (↑c + ↑t)) / 3 + P.fin (e / 17179869184) x✝ (randint d (2 * (pv e - (c + 1)) + 3)) -/ ring)
  obtain ⟨E, g, z1, z2⟩ := pre c le_rfl
  --> E : Ents T (c + 1);  g : Geo T (c + 1) (env (s + c) (ν / 10 ^ (c - c)))
  --> z1 : T (c + 1) / 9007199254740992 = w;  z2 : lgz (T (c + 1)) = 0
  simpa only [add_zero, zero_add, z1, z2, sub_add_cancel, Nat.sub_self, pow_zero, Nat.div_one] using fwd n 0 _ (zero_add n) E g (z1 ▸ hw)

end
end ERW
/-! The polynomials of a class, and their evaluation on a trail. -/
namespace ERW
noncomputable section
open Finset Chance Numerics
set_option maxHeartbeats 200000

def bit (u j : ℕ) : ℕ := u / 2 ^ j % 2
def cnt (u n : ℕ) : ℕ := ∑ j ∈ range n, bit u j

lemma bit_add (u a b : ℕ) : bit u (a + b) = bit (u / 2 ^ a) b := by rw [bit, bit, pow_add, Nat.div_div_eq_div_mul]
lemma bit_mod (u : ℕ) {j n : ℕ} (h : j < n) : bit (u % 2 ^ n) j = bit u j := by
  simp [bit, ← Nat.toNat_testBit, h]
lemma bit_cases (u j : ℕ) : bit u j = 0 ∨ bit u j = 1 := Nat.mod_two_eq_zero_or_one _
lemma cnt_add (u a b : ℕ) : cnt u (a + b) = cnt u a + cnt (u / 2 ^ a) b := by simp only [cnt, sum_range_add, bit_add]
lemma cnt_succ (u n : ℕ) : cnt u (n + 1) = cnt u n + bit u n := sum_range_succ _ _
lemma cnt_mod (u : ℕ) {j n : ℕ} (h : j ≤ n) : cnt (u % 2 ^ n) j = cnt u j :=
  sum_congr rfl fun _ hi => bit_mod u ((mem_range.1 hi).trans_le h)
lemma pop8_eq (u : ℕ) : pop8 (u % 256) = cnt u 8 := cnt_mod u (le_refl 8)

lemma sel_cnt (S : Static) {u i : ℕ} (h : bit u i = 1) : sel u (cnt u i) = i := by
  induction i using Nat.strong_induction_on generalizing u with | _ i ih
  --> ih : ∀ m < i, ∀ {u : ℕ}, bit u m = 1 → sel u (cnt u m) = m
  rw [sel.eq_def]; simp only [zero_ne_one, false_and, if_false, pop8_eq]
  --> ⊢ (if cnt u i < cnt u 8 ∨ u = 0 then sel8 (u % 256 * 8 + cnt u i) else 8 + sel (u / 256) (cnt u i - cnt u 8)) = i
  rcases lt_or_ge i 8 with c | c
  --> c : i < 8
  · have : cnt u (i + 1) ≤ cnt u 8 := sum_le_sum_of_subset (range_mono c)
    rw [if_pos (by rw [cnt_succ] at this; omega), ← cnt_mod u c.le]
    --> ⊢ sel8 (u % 256 * 8 + cnt (u % 2 ^ 8) i) = i
    exact (S.2.2.2 (u % 256) (by omega) i c).resolve_left (((bit_mod u c).trans h).trans_ne one_ne_zero)
  --> c : 8 ≤ i
  · obtain ⟨j, rfl⟩ := Nat.exists_eq_add_of_le c
    --> j : ℕ;  ih : ∀ m < 8 + j, ∀ {u : ℕ}, bit u m = 1 → sel u (cnt u m) = m;  h : bit u (8 + j) = 1
    --> c : 8 ≤ 8 + j
    --> ⊢ (if cnt u (8 + j) < cnt u 8 ∨ u = 0 then sel8 (u % 256 * 8 + cnt u (8 + j)) else 8 + sel (u / 256) (cnt u (8 + j) - cnt u 8)) = 8 + j
    have : u ≠ 0 := by rintro rfl; /-> h : bit 0 (8 + j) = 1  ⊢ False -/ simp [bit] at h
    rw [cnt_add, if_neg (by omega), Nat.add_sub_cancel_left]
    --> ⊢ 8 + sel (u / 256) (cnt (u / 2 ^ 8) j) = 8 + j
    exact congrArg _ (ih j (by omega) (bit_add u 8 j ▸ h))

lemma sel_zero (x : ℕ) : (if x % 256 = 0 then sel x 0 else lowest (x % 256)) = sel x 0 := by
  refine ite_eq_left_iff.2 fun h => ?_
  --> h : ¬x % 256 = 0  ⊢ lowest (x % 256) = sel x 0
  rw [sel.eq_def]; simp [lowest, (by decide +kernel : ∀ u < 256, u ≠ 0 → 0 < pop8 u) _ (by omega) h]

/-- The recurrences of the program's tables `CN` and `A`. -/
def IsList (u : ℕ) (CN A : ℕ → ℕ) : Prop := CN 0 = u * 64 ∧ (∀ j, CN (j + 1) = CN j / 128 * 64 + CN j % 64 + CN j / 64 % 2) ∧
  A 0 = 0 ∧ ∀ i, A (i + 1) = A i + 1 + sel (CN (A i) / 64) 0

lemma IsList.sum (S : Static) {u a b : ℕ} {CN A : ℕ → ℕ} (h : IsList u CN A) (ha : a < 64) (hb : b < 64) (F : ℕ → ℕ) :
    ∑ i ∈ range (CN b % 64 - CN a % 64), F (A (CN a % 64 + i + 1)) = ∑ j ∈ range (b - a), bit u (a + j) * F (a + j + 1) := by
  obtain ⟨c0, c1, a0, a1⟩ := h
  --> c0 : CN 0 = u * 64;  c1 : ∀ (j : ℕ), CN (j + 1) = CN j / 128 * 64 + CN j % 64 + CN j / 64 % 2
  --> a0 : A 0 = 0;  a1 : ∀ (i : ℕ), A (i + 1) = A i + 1 + sel (CN (A i) / 64) 0
  have c (j) (hj : j < 64) : CN j % 64 = cnt u j ∧ CN j / 64 = u / 2 ^ j ∧ cnt u j ≤ j := by
    induction j with
    --> hj : 0 < 64  ⊢ CN 0 % 64 = cnt u 0 ∧ CN 0 / 64 = u / 2 ^ 0 ∧ cnt u 0 ≤ 0
    | zero => simp [c0, cnt]
    --> ih : j < 64 → CN j % 64 = cnt u j ∧ CN j / 64 = u / 2 ^ j ∧ cnt u j ≤ j;  hj : j + 1 < 64
    --> ⊢ CN (j + 1) % 64 = cnt u (j + 1) ∧ CN (j + 1) / 64 = u / 2 ^ (j + 1) ∧ cnt u (j + 1) ≤ j + 1
    | succ j ih => rw [c1, cnt_succ, bit, pow_succ, ← Nat.div_div_eq_div_mul]; obtain ⟨a, b, l⟩ := ih (by omega); rw [← b]; clear * - a l hj; /-> a : CN j % 64 = cnt u j;  l : cnt u j ≤ j  ⊢ (CN j / 128 * 64 + CN j % 64 + CN j / 64 % 2) % 64 = cnt u j + CN j / 64 % 2 ∧ (CN j / 128 * 64 + CN j % 64 + CN j / 64 % 2) / 64 = CN j / 64 / 2 ∧ cnt u j + CN j / 64 % 2 ≤ j + 1 -/ omega
  have next {j} (hj : j < 64) (e : bit u j = 1) : A (cnt u j) ≤ j ∧ cnt u (A (cnt u j)) = cnt u j → A (cnt u j + 1) = j + 1 := by
    rw [a1]; generalize A _ = i; rintro ⟨l, h⟩
    --> i : ℕ;  l : i ≤ j;  h : cnt u i = cnt u j  ⊢ i + 1 + sel (CN i / 64) 0 = j + 1
    obtain ⟨t, rfl⟩ := Nat.exists_eq_add_of_le l
    --> t : ℕ;  hj : i + t < 64;  e : bit u (i + t) = 1;  l : i ≤ i + t;  h : cnt u i = cnt u (i + t)
    --> ⊢ i + 1 + sel (CN i / 64) 0 = i + t + 1
    have := sel_cnt S (bit_add .. ▸ e)
    --> this : sel (u / 2 ^ i) (cnt (u / 2 ^ i) t) = t
    rw [cnt_add, left_eq_add] at h
    --> h : cnt (u / 2 ^ i) t = 0
    rw [(c i (by omega)).2.1, ← h]; /-> ⊢ i + 1 + sel (u / 2 ^ i) (cnt (u / 2 ^ i) t) = i + t + 1 -/ omega
  have inv (j) (hj : j < 64) : A (cnt u j) ≤ j ∧ cnt u (A (cnt u j)) = cnt u j := by
    induction j with
    --> hj : 0 < 64  ⊢ A (cnt u 0) ≤ 0 ∧ cnt u (A (cnt u 0)) = cnt u 0
    | zero => simp [cnt, a0]
    | succ j ih =>
      --> ih : j < 64 → A (cnt u j) ≤ j ∧ cnt u (A (cnt u j)) = cnt u j;  hj : j + 1 < 64
      --> ⊢ A (cnt u (j + 1)) ≤ j + 1 ∧ cnt u (A (cnt u (j + 1))) = cnt u (j + 1)
      have l := Nat.lt_of_succ_lt hj
      --> l : j < 64
      rcases bit_cases u j with e | e
      --> e : bit u j = 0
      · rw [cnt_succ, e, add_zero]; /-> ⊢ A (cnt u j) ≤ j + 1 ∧ cnt u (A (cnt u j)) = cnt u j -/ omega
      --> e : bit u j = 1
      · simp [cnt_succ, e, next l e (ih l)]
  rw [(c a ha).1, (c b hb).1]
  --> ⊢ ∑ i ∈ range (cnt u b - cnt u a), F (A (cnt u a + i + 1)) = ∑ j ∈ range (b - a), bit u (a + j) * F (a + j + 1)
  have m {a b} (h : a ≤ b) : cnt u a ≤ cnt u b := sum_le_sum_of_subset (range_mono h)
  rcases le_total b a with l | l
  --> l : b ≤ a
  · simp [l, m l]
  --> l : a ≤ b
  induction b, l using Nat.le_induction with
  --> hb : a < 64
  --> ⊢ ∑ i ∈ range (cnt u a - cnt u a), F (A (cnt u a + i + 1)) = ∑ j ∈ range (a - a), bit u (a + j) * F (a + j + 1)
  | base => simp
  | succ b l ih =>
    --> ih : b < 64 → ∑ i ∈ range (cnt u b - cnt u a), F (A (cnt u a + i + 1)) = ∑ j ∈ range (b - a), bit u (a + j) * F (a + j + 1)
    --> hb : b + 1 < 64
    --> ⊢ ∑ i ∈ range (cnt u (b + 1) - cnt u a), F (A (cnt u a + i + 1)) = ∑ j ∈ range (b + 1 - a), bit u (a + j) * F (a + j + 1)
    have h := Nat.lt_of_succ_lt hb
    --> h : b < 64
    rw [cnt_succ, Nat.sub_add_comm l, Nat.sub_add_comm (m l)]
    --> ⊢ ∑ i ∈ range (cnt u b - cnt u a + bit u b), F (A (cnt u a + i + 1)) = ∑ j ∈ range (b - a + 1), bit u (a + j) * F (a + j + 1)
    rcases bit_cases u b with e | e <;> simp [sum_range_succ, e, ih h, l, m l, next h, inv b h]

lemma bit_sum {f : ℕ → ℕ} (h : ∀ j, f j < 2) {i n : ℕ} (hi : i < n) : bit (∑ j ∈ range n, f j * 2 ^ j) i = f i := by
  induction n generalizing f i with
  --> hi : i < 0  ⊢ bit (∑ j ∈ range 0, f j * 2 ^ j) i = f i
  | zero => omega
  | succ n ih =>
    --> ih : ∀ {f : ℕ → ℕ}, (∀ (j : ℕ), f j < 2) → ∀ {i : ℕ}, i < n → bit (∑ j ∈ range n, f j * 2 ^ j) i = f i
    --> hi : i < n + 1  ⊢ bit (∑ j ∈ range (n + 1), f j * 2 ^ j) i = f i
    have := h 0
    --> this : f 0 < 2
    simp only [sum_range_succ', pow_succ, ← mul_assoc, ← sum_mul]
    --> ⊢ bit ((∑ i ∈ range n, f (i + 1) * 2 ^ i) * 2 + f 0 * 2 ^ 0) i = f i
    obtain _ | i := i
    --> hi : 0 < n + 1  ⊢ bit ((∑ i ∈ range n, f (i + 1) * 2 ^ i) * 2 + f 0 * 2 ^ 0) 0 = f 0
    · unfold bit; /-> ⊢ ((∑ i ∈ range n, f (i + 1) * 2 ^ i) * 2 + f 0 * 2 ^ 0) / 2 ^ 0 % 2 = f 0 -/ omega
    --> hi : i + 1 < n + 1  ⊢ bit ((∑ i ∈ range n, f (i + 1) * 2 ^ i) * 2 + f 0 * 2 ^ 0) (i + 1) = f (i + 1)
    · rw [← ih (fun j => h (j + 1)) (by omega), add_comm i, bit_add]; congr 1; /-> ⊢ ((∑ i ∈ range n, f (i + 1) * 2 ^ i) * 2 + f 0 * 2 ^ 0) / 2 ^ 1 = ∑ j ∈ range n, f (j + 1) * 2 ^ j -/ omega

lemma xs_site (ω : Env) {s : ℕ} (h : s % 256 < 64) : xs ω (s + 8224) = seenAt ω (site s) := by
  rw [xs, show dc (s + 8224) - (64, 64) = site s by simp [site, dc]; omega]; /-> ⊢ (if site s ∈ ω then 1 else 0) = ↑(seenAt ω (site s)) -/ simp [seenAt]

def width (w : ℕ) : ℕ := w / 64 % 16

/-- What the unverified code supplies. -/
structure Cls where
  (k J unit GW M MW low size b : ℕ)
  (sk lit pol hint N VT WN WL pkeys key : ℕ → ℕ)
  (pdepth : ℕ → ℕ → ℕ)
  (pweight psteps : ℕ → ℕ → ℕ → ℕ)
  (pcount pstake : ℕ → ℕ → ℕ → ℕ → ℕ)
  (pleast : ℕ → ℕ → ℕ → ℕ → ℕ → ℕ)

namespace Cls
variable (C : Cls)

def X (ω : Env) (j : ℕ) : ℕ := if xs ω (C.lit j + 8224) = 1 ↔ C.pol j = 0 then 1 else 0
def U (ω : Env) (n : ℕ) : ℕ := ∑ j ∈ range n, C.X ω j * 2 ^ j
def vt (a : ℕ) : ℕ := C.VT a / §25 % §39
def val (u w : ℕ) : ℕ := C.vt (w / §36 + u % p2 (width w))
def kid (w j : ℕ) : ℕ := C.N (w / §12 % §24 + (width w + j))
def leaf (ω : Env) (w : ℕ) : ℤ := C.vt (w / §36 + C.U ω (width w)) + -§38
def tree (ω : Env) : ℕ → ℕ → ℤ
  | 0, _ => 0
  | n + 1, w => C.leaf ω w + ∑ j ∈ range (w % 64 - width w), if C.kid w j = 0 then 0 else C.X ω (width w + j) * tree ω n (C.kid w j)
def poly (ω : Env) : ℤ := C.tree ω 10 (C.N 1)
def term (ω : Env) : ℤ := 2 ^ C.unit * ((∏ i ∈ range C.k, xs ω (C.sk i + 8224)) * C.poly ω)

section
variable (d : Draw) (p : ℕ)
def Xn : ℕ → ℕ := dbl p fun j => if C.pol j = 0 then xi d (C.lit j + 8224) else 1 + mm p (p - 1) (xi d (C.lit j + 8224))
def Yn : ℕ → ℕ := dbl p fun j => (2 * C.Xn d p (j * 2) + (p - 1)) % p
def lerp (j x y : ℕ) : ℕ := (x + times (C.Xn d p) j (y + p * (if y < x then 1 else 0) - x)) % p
def interp : ℕ → ℕ → ℕ → ℕ
  | 0, _, _ => 0
  | n + 1, g, a => C.lerp d p ((g - 1) % 16) (if g < 2 then C.vt a else interp n (g - 1) a) (if g < 2 then C.vt (a + g) else interp n (g - 1) (a + p2 (g - 1)))
def leafn (w : ℕ) : ℕ := C.interp d p 15 (width w) (w / §36) + mm p (p - 1) §38
def epoly : ℕ → ℕ → ℕ
  | 0, _ => 0
  | n + 1, w => (C.leafn d p w + ∑ j ∈ range (w % 64 - width w), if C.kid w j = 0 then 0 else times (C.Xn d p) (width w + j) (epoly n (C.kid w j)) % p) % p
def walsh : ℕ → ℕ → ℕ → ℕ
  | 0, _, y => y
  | n + 1, w, y => if w = 0 then y else walsh n (w / 64) (times (C.Yn d p) (w % 64) y % p)
def wpoly : ℕ := (∑ h ∈ range C.MW, C.walsh d p 10 (C.WL h) (C.leafn d p (C.WN h) % p)) % p
def ident (D : ℕ) : ℕ := mm p (pw (C.unit / 2) % p) (mm p (pw (C.unit - C.unit / 2) % p)
  (skel p (fun j => xi d (C.sk j + 8224)) 7 C.k (C.epoly d p 10 (C.N 1)))) + mm p (mm p (p - 1) §40) D
end

def WS (u : ℕ) : ℕ := ∑ h ∈ range C.MW, (max (C.val u (C.WN h)) §38 - min (C.val u (C.WN h)) §38)
def flips : ℕ := ∑ j ∈ range C.J, C.pol j * 2 ^ j
def part_ (s f : ℕ) : ℕ := ∑ j ∈ range C.J, if C.lit j = s + C.low ∧ C.pol j = f then 2 ^ j else 0
def MASK (s : ℕ) : ℕ := if C.hint (s + C.low) = 0 then §53 else §53 + C.part_ s 0 - C.part_ s 1
def mask (p z : ℕ) : ℕ := C.MASK (min ((z % §16 + (73760 - (p + C.low))) % §16) C.size)
def readout (T : ℕ → ℕ) (f : ℕ) : ℕ :=
  let m (i) := C.mask (ps (T f)) (T i)
  ∑ j ∈ range ((f - 1) / 2), (m (2 * j + 1) + m (2 * j + 2)) + m ((f - 1) % 2 * (f - 1)) + C.flips - ((f - 1) / 2 * 2 + 1) * §53

def ev (u : ℕ) (CN A : ℕ → ℕ) : ℕ → ℕ → ℕ
  | 0, _ => 0
  | n + 1, w => ∑ i ∈ range (CN (w % 64) % 64 - CN (width w) % 64),
      let x := C.N (w / §12 % §24 + A (CN (width w) % 64 + i + 1) - 1)
      C.val u x + if x % 64 = 0 then 0 else ev u CN A n x

def value (u : ℕ) (CN A : ℕ → ℕ) : ℕ := (C.val u (C.N 1) + C.ev u CN A 9 (C.N 1) + §37) % §38

abbrev OK : Prop := 0 < C.k ∧ C.k < 8 ∧ C.flips < §53 ∧ C.b < §37 ∧ 1 < C.M ∧ C.VT 0 / §25 = §38 ∧
  (∀ i < C.k, C.sk i < 16384 ∧ C.sk i % 256 < 64 ∧ ∀ j < i, C.sk j ≠ C.sk i) ∧
  (∀ j < C.J, C.lit j % 256 < 64 ∧ C.low < C.lit j ∧ C.lit j < C.low + C.size ∧ C.pol j < 2 ∧ C.hint (C.lit j) ≠ 0) ∧
  (∀ i < C.M, width (C.N i) ≤ C.J ∧ C.N i % 64 ≤ C.J ∧ C.N i / §12 % §24 + C.N i % 64 ≤ C.M) ∧
  (∀ i < C.MW, width (C.WN i) ≤ C.GW) ∧ (∀ i < pw C.GW, C.WS i ≤ C.b) ∧ C.unit < 100 ∧ C.MW < §20 ∧ C.low + C.size ≤ 16384

lemma X_lt (ω : Env) (j : ℕ) : C.X ω j < 2 := by unfold X; /-> ⊢ (if xs ω (C.lit j + 8224) = 1 ↔ C.pol j = 0 then 1 else 0) < 2 -/ split <;> omega
lemma U_succ (ω : Env) (n : ℕ) : C.U ω (n + 1) = C.U ω n + C.X ω n * 2 ^ n := sum_range_succ ..
lemma U_mod (ω : Env) {j n : ℕ} (h : j ≤ n) : C.U ω n % 2 ^ j = C.U ω j := by
  induction j with
  --> h : 0 ≤ n  ⊢ C.U ω n % 2 ^ 0 = C.U ω 0
  | zero => exact Nat.mod_one _
  --> ih : j ≤ n → C.U ω n % 2 ^ j = C.U ω j;  h : j + 1 ≤ n  ⊢ C.U ω n % 2 ^ (j + 1) = C.U ω (j + 1)
  | succ j ih => rw [Nat.mod_pow_succ, ih (by omega), U_succ, ← bit_sum (C.X_lt ω) h, mul_comm]; /-> ⊢ C.U ω j + C.U ω n / 2 ^ j % 2 * 2 ^ j = C.U ω j + bit (∑ j ∈ range n, C.X ω j * 2 ^ j) j * 2 ^ j -/ rfl
lemma p2_eq : ∀ i < 16, p2 i = 2 ^ i := by decide +kernel
lemma width_lt (w : ℕ) : width w < 16 := Nat.mod_lt _ (by simp)
lemma leaf_eq (ω : Env) {w n : ℕ} (h : width w ≤ n) : C.leaf ω w = C.val (C.U ω n) w - §38 := by
  rw [val, p2_eq _ (width_lt w), C.U_mod ω h, leaf, sub_eq_add_neg]

lemma X_mod (j : ℕ) : Mod 5 (fun d p => if C.pol j = 0 then xi d (C.lit j + 8224) else 1 + mm p (p - 1) (xi d (C.lit j + 8224))) fun ω => C.X ω j :=
  (Mod.ite _ (.var _) ((Mod.const 0 1).add (Mod.var _).neg)).eq fun ω => by unfold X xs; /-> ⊢ (if C.pol j = 0 then if dc (C.lit j + 8224) - (64, 64) ∈ ω then 1 else 0 else ↑1 + -if dc (C.lit j + 8224) - (64, 64) ∈ ω then 1 else 0) = ↑(if (if dc (C.lit j + 8224) - (64, 64) ∈ ω then 1 else 0) = 1 ↔ C.pol j = 0 then 1 else 0) -/ split_ifs <;> simp_all

lemma lerp_mod {s : ℕ} {x y : Draw → ℕ → ℕ} {F G : Env → ℤ} (a : Mod s x F) (b : Mod s y G) (h : ∀ d p, 2 ^ 39 ≤ p → x d p < p) (j : ℕ) :
    Mod (s + 7) (fun d p => C.lerp d p j (x d p) (y d p)) fun ω => F ω + C.X ω j * (G ω + -F ω) := by
  refine (a.add (.times (C.X_mod j) ((b.add a.neg).congr fun d p hp => ?_))).mod.mono
  --> d : Draw;  p : ℕ;  hp : 2 ^ 39 ≤ p
  --> ⊢ ↑((y d p + p * if y d p < x d p then 1 else 0) - x d p) = ↑(y d p + mm p (p - 1) (x d p))
  rw [Nat.cast_sub (by have := h d p hp; /-> this : x d p < p  ⊢ x d p ≤ y d p + p * if y d p < x d p then 1 else 0 -/ split <;> omega)]
  --> ⊢ ↑(y d p + p * if y d p < x d p then 1 else 0) - ↑(x d p) = ↑(y d p + mm p (p - 1) (x d p))
  simp [mm, halves (-1 : ZMod p), Nat.cast_sub (show 1 ≤ p by omega), -neg_mul]; /-> ⊢ ↑(y d p) - ↑(x d p) = ↑(y d p) + -1 * ↑(x d p) -/ ring

lemma interp_mod {n g : ℕ} (h : g ≤ n + 1 ∧ g < 16) (a : ℕ) : Mod (46 + 7 * n) (C.interp · · (n + 1) g a) fun ω => C.vt (a + C.U ω g) := by
  have l (a) : C.vt a < 2 ^ 39 := by unfold vt; /-> ⊢ C.VT a / 33554432 % 549755813888 < 2 ^ 39 -/ omega
  induction n using Nat.strong_induction_on generalizing g a with | _ n ih
  --> ih : ∀ m < n, ∀ {g : ℕ}, g ≤ m + 1 ∧ g < 16 → ∀ (a : ℕ), Mod (46 + 7 * m) (fun x1 x2 => C.interp x1 x2 (m + 1) g a) fun ω => ↑(C.vt (a + C.U ω g))
  by_cases c : g < 2 <;> simp only [interp, c, if_true, if_false]
  --> c : g < 2
  --> ⊢ Mod (46 + 7 * n) (fun x1 x2 => C.lerp x1 x2 ((g - 1) % 16) (C.vt a) (C.vt (a + g))) fun ω => ↑(C.vt (a + C.U ω g))
  · refine (C.lerp_mod (.const _ _ (l _).le) (.const _ _ (l _).le) (fun _ _ => (l _).trans_le) _).eq fun ω => ?_
    --> ω : Env
    --> ⊢ ↑(C.vt a) + ↑(C.X ω ((g - 1) % 16)) * (↑(C.vt (a + g)) + -↑(C.vt a)) = ↑(C.vt (a + C.U ω g))
    have := C.X_lt ω 0
    --> this : C.X ω 0 < 2
    interval_cases g <;> simp [U]; /-> h : 1 ≤ n + 1 ∧ 1 < 16;  c : 1 < 2  ⊢ ↑(C.vt a) + ↑(C.X ω 0) * (↑(C.vt (a + 1)) + -↑(C.vt a)) = ↑(C.vt (a + C.X ω 0)) -/ interval_cases C.X ω 0 <;> simp
  --> c : ¬g < 2
  --> ⊢ Mod (46 + 7 * n) (fun x1 x2 => C.lerp x1 x2 ((g - 1) % 16) (C.interp x1 x2 n (g - 1) a) (C.interp x1 x2 n (g - 1) (a + p2 (g - 1)))) fun ω => ↑(C.vt (a + C.U ω g))
  obtain _ | n := n; /-> ih : ∀ m < 0, ∀ {g : ℕ}, g ≤ m + 1 ∧ g < 16 → ∀ (a : ℕ), Mod (46 + 7 * m) (fun x1 x2 => C.interp x1 x2 (m + 1) g a) fun ω => ↑(C.vt (a + C.U ω g));  h : g ≤ 0 + 1 ∧ g < 16  ⊢ Mod (46 + 7 * 0) (fun x1 x2 => C.lerp x1 x2 ((g - 1) % 16) (C.interp x1 x2 0 (g - 1) a) (C.interp x1 x2 0 (g - 1) (a + p2 (g - 1)))) fun ω => ↑(C.vt (a + C.U ω g)) -/ omega
  --> ih : ∀ m < n + 1, …;  h : g ≤ n + 1 + 1 ∧ g < 16
  --> ⊢ Mod (46 + 7 * (n + 1)) (fun x1 x2 => C.lerp x1 x2 ((g - 1) % 16) (C.interp x1 x2 (n + 1) (g - 1) a) (C.interp x1 x2 (n + 1) (g - 1) (a + p2 (g - 1)))) fun ω => ↑(C.vt (a + C.U ω g))
  obtain _ | g := g; /-> c : ¬0 < 2;  h : 0 ≤ n + 1 + 1 ∧ 0 < 16  ⊢ Mod (46 + 7 * (n + 1)) (fun x1 x2 => C.lerp x1 x2 ((0 - 1) % 16) (C.interp x1 x2 (n + 1) (0 - 1) a) (C.interp x1 x2 (n + 1) (0 - 1) (a + p2 (0 - 1)))) fun ω => ↑(C.vt (a + C.U ω 0)) -/ omega
  --> c : ¬g + 1 < 2;  h : g + 1 ≤ n + 1 + 1 ∧ g + 1 < 16
  --> ⊢ Mod (46 + 7 * (n + 1)) (fun x1 x2 => C.lerp x1 x2 ((g + 1 - 1) % 16) (C.interp x1 x2 (n + 1) (g + 1 - 1) a) (C.interp x1 x2 (n + 1) (g + 1 - 1) (a + p2 (g + 1 - 1)))) fun ω => ↑(C.vt (a + C.U ω (g + 1)))
  refine (C.lerp_mod (ih n (by omega) (by omega) _) (ih n (by omega) (by omega) _) (fun _ _ _ => Nat.mod_lt _ (by omega)) _).eq fun ω => ?_
  --> ω : Env
  --> ⊢ ↑(C.vt (a + C.U ω (g + 1 - 1))) + ↑(C.X ω ((g + 1 - 1) % 16)) * (↑(C.vt (a + p2 (g + 1 - 1) + C.U ω (g + 1 - 1))) + -↑(C.vt (a + C.U ω (g + 1 - 1)))) = ↑(C.vt (a + C.U ω (g + 1)))
  rw [Nat.add_sub_cancel, g.mod_eq_of_lt (by omega), p2_eq g (by omega), U_succ]
  --> ⊢ ↑(C.vt (a + C.U ω g)) + ↑(C.X ω g) * (↑(C.vt (a + 2 ^ g + C.U ω g)) + -↑(C.vt (a + C.U ω g))) = ↑(C.vt (a + (C.U ω g + C.X ω g * 2 ^ g)))
  have := C.X_lt ω g
  --> this : C.X ω g < 2
  interval_cases C.X ω g <;> simp [add_assoc, add_comm (2 ^ g)]

lemma leaf_mod (w : ℕ) : Mod 145 (C.leafn · · w) (C.leaf · w) :=
  (C.interp_mod (n := 14) (by have := width_lt w; omega) _).add (Mod.const 38 §38).neg

lemma epoly_mod (n w : ℕ) : Mod (145 + 12 * n) (C.epoly · · n w) (C.tree · n w) := by
  induction n generalizing w with
  --> ⊢ Mod (145 + 12 * 0) (fun x1 x2 => C.epoly x1 x2 0 w) fun x => C.tree x 0 w
  | zero => exact .const _ 0
  | succ n ih =>
    --> ih : ∀ (w : ℕ), Mod (145 + 12 * n) (fun x1 x2 => C.epoly x1 x2 n w) fun x => C.tree x n w
    --> ⊢ Mod (145 + 12 * (n + 1)) (fun x1 x2 => C.epoly x1 x2 (n + 1) w) fun x => C.tree x (n + 1) w
    simp only [epoly, tree]
    --> ⊢ Mod (145 + 12 * (n + 1)) (fun x1 x2 => (C.leafn x1 x2 w + ∑ j ∈ range (w % 64 - width w), if C.kid w j = 0 then 0 else times (C.Xn x1 x2) (width w + j) (C.epoly x1 x2 n (C.kid w j)) % x2) % x2) fun x => C.leaf x w + ∑ j ∈ range (w % 64 - width w), if C.kid w j = 0 then 0 else ↑(C.X x (width w + j)) * C.tree x n (C.kid w j)
    exact ((C.leaf_mod w).add (.sum 6 (fun j _ => .ite _ (.const 0 0) (.mod (.times (C.X_mod _) (ih _)))) (by omega))).mod.mono

lemma walsh_mod (n w : ℕ) {s : ℕ} {y : Draw → ℕ → ℕ} {F : Env → ℤ} (h : Mod s y F) :
    ∃ G, Mod (s + 7 * n) (fun d p => C.walsh d p n w (y d p)) G ∧ ∀ ω, |G ω| = |F ω| := by
  induction n generalizing w s y F with
  --> ⊢ ∃ G, Mod (s + 7 * 0) (fun d p => C.walsh d p 0 w (y d p)) G ∧ ∀ (ω : Env), |G ω| = |F ω|
  | zero => exact ⟨F, h, by simp⟩
  | succ n ih =>
    --> ih : ∀ (w : ℕ) {s : ℕ} {y : Draw → ℕ → ℕ} {F : Env → ℤ}, Mod s y F → ∃ G, Mod (s + 7 * n) (fun d p => C.walsh d p n w (y d p)) G ∧ ∀ (ω : Env), |G ω| = |F ω|
    --> ⊢ ∃ G, Mod (s + 7 * (n + 1)) (fun d p => C.walsh d p (n + 1) w (y d p)) G ∧ ∀ (ω : Env), |G ω| = |F ω|
    obtain ⟨G, m, e⟩ := ih (w / 64) (y := fun d p => times (C.Yn d p) (w % 64) (y d p) % p)
      (.mod (.times (.mod (.add (.mul (.const 1 2) (.even (C.X_mod (w % 64)) (mul_comm ..))) .neg1)) h))
    --> G : Env → ℤ
    --> m : Mod (max (1 + 5) 0 + 1 + s + 7 * n) (fun d p => C.walsh d p n (w / 64) (times (C.Yn d p) (w % 64) (y d p) % p)) G
    --> e : ∀ (ω : Env), |G ω| = |(↑2 * ↑(C.X ω (w % 64)) + -1) * F ω|
    refine ⟨_, (Mod.ite (w = 0) h m).mono, fun ω => ?_⟩
    --> ω : Env  ⊢ |if w = 0 then F ω else G ω| = |F ω|
    simp only [apply_ite abs, e, X]; /-> ⊢ (if w = 0 then |F ω| else |(↑2 * ↑(if xs ω (C.lit (w % 64) + 8224) = 1 ↔ C.pol (w % 64) = 0 then 1 else 0) + -1) * F ω|) = |F ω| -/ split_ifs <;> simp

variable {C}

lemma wpoly_mod (H : C.OK) : ∃ G, Mod 427 C.wpoly G ∧ ∀ ω, |G ω| ≤ C.b := by
  obtain ⟨-, h1, h2, -, h3, -⟩ := H.2.2.2.2.2.2.2.2
  --> h1 : ∀ i < C.MW, width (C.WN i) ≤ C.GW;  h2 : ∀ i < pw C.GW, C.WS i ≤ C.b;  h3 : C.MW < 1048576
  choose G m e using fun h => C.walsh_mod 10 (C.WL h) (C.leaf_mod (C.WN h)).mod
  --> G : ℕ → Env → ℤ
  --> m : ∀ (h : ℕ), Mod (145 + 7 * 10) (fun d p => C.walsh d p 10 (C.WL h) (C.leafn d p (C.WN h) % p)) (G h)
  --> e : ∀ (h : ℕ) (ω : Env), |G h ω| = |C.leaf ω (C.WN h)|
  refine ⟨_, (Mod.sum 20 (fun h _ => m h) h3.le).mod.mono, fun ω => ?_⟩
  --> ω : Env  ⊢ |∑ i ∈ range C.MW, G i ω| ≤ ↑C.b
  grw [abs_sum_le_sum_abs, ← h2 (C.U ω C.GW) ((C.U_mod ω le_rfl).symm.trans_lt (Nat.mod_lt _ (by simp))), WS, Nat.cast_sum]
  --> ⊢ ∑ i ∈ range C.MW, |G i ω| ≤ ∑ x ∈ range C.MW, ↑(max (C.val (C.U ω C.GW) (C.WN x)) 274877906944 - min (C.val (C.U ω C.GW) (C.WN x)) 274877906944)
  exact sum_le_sum fun h hh => by rw [e, C.leaf_eq ω (h1 h (mem_range.1 hh)), abs_le]; /-> h : ℕ;  hh : h ∈ range C.MW  ⊢ -↑(max (C.val (C.U ω C.GW) (C.WN h)) 274877906944 - min (C.val (C.U ω C.GW) (C.WN h)) 274877906944) ≤ ↑(C.val (C.U ω C.GW) (C.WN h)) - 274877906944 ∧ ↑(C.val (C.U ω C.GW) (C.WN h)) - 274877906944 ≤ ↑(max (C.val (C.U ω C.GW) (C.WN h)) 274877906944 - min (C.val (C.U ω C.GW) (C.WN h)) 274877906944) -/ omega

lemma ident_mod (H : C.OK) {D : Draw → ℕ → ℕ} {F : Env → ℤ} (h : Mod 300 D F) :
    Mod 400 (fun d p => C.ident d p (D d p)) fun ω => C.term ω - §40 * F ω := by
  have k (n) := Mod.const n (pw n) le_rfl
  --> k : ∀ (n : ℕ), Mod n (fun x x_1 => pw n) fun x => ↑(pw n)
  refine (((k _).mod.mm ((k _).mod.mm ((C.epoly_mod 10 _).skel (fun _ => .var _) (by omega)))).add ((Mod.const 40 §40).neg.mm h)).eq fun ω => ?_
  --> ω : Env
  --> ⊢ ↑(pw (C.unit / 2)) * (↑(pw (C.unit - C.unit / 2)) * ((∏ j ∈ range C.k, xs ω (C.sk j + 8224)) * C.tree ω 10 (C.N 1))) + -↑1099511627776 * F ω = C.term ω - 1099511627776 * F ω
  rw [← mul_assoc, ← Nat.cast_mul, pw, pw, pow_mul_pow_sub _ (by omega)]; /-> ⊢ ↑(2 ^ C.unit) * … + -↑1099511627776 * F ω = C.term ω - 1099511627776 * F ω -/ simp [term, poly, sub_eq_add_neg]

lemma ev_eq (S : Static) (H : C.OK) {ω : Env} {CN A : ℕ → ℕ} (L : IsList (C.U ω C.J) CN A) (n : ℕ) {i : ℕ} (hi : i < C.M) :
    §38 ∣ (C.val (C.U ω C.J) (C.N i) + C.ev (C.U ω C.J) CN A n (C.N i) : ℕ) - C.tree ω (n + 1) (C.N i) := by
  obtain ⟨h0, -, -, hN, -⟩ := H.2.2.2.2.2
  --> h0 : C.VT 0 / 33554432 = 274877906944
  --> hN : ∀ i < C.M, width (C.N i) ≤ C.J ∧ C.N i % 64 ≤ C.J ∧ C.N i / 4096 % 16777216 + C.N i % 64 ≤ C.M
  induction n generalizing i with
  --> ⊢ 274877906944 ∣ ↑(C.val (C.U ω C.J) (C.N i) + C.ev (C.U ω C.J) CN A 0 (C.N i)) - C.tree ω (0 + 1) (C.N i)
  | zero => simp [ev, tree, C.leaf_eq ω (hN i hi).1]
  | succ n ih =>
    --> ih : ∀ {i : ℕ}, i < C.M → 274877906944 ∣ ↑(C.val (C.U ω C.J) (C.N i) + C.ev (C.U ω C.J) CN A n (C.N i)) - C.tree ω (n + 1) (C.N i)
    --> ⊢ 274877906944 ∣ ↑(C.val (C.U ω C.J) (C.N i) + C.ev (C.U ω C.J) CN A (n + 1) (C.N i)) - C.tree ω (n + 1 + 1) (C.N i)
    obtain ⟨h1, h2, h3⟩ := hN i hi
    --> h1 : width (C.N i) ≤ C.J;  h2 : C.N i % 64 ≤ C.J;  h3 : C.N i / 4096 % 16777216 + C.N i % 64 ≤ C.M
    have e0 (w) (h : w % 64 = 0) : C.ev (C.U ω C.J) CN A n w = 0 := by cases n <;> simp [ev, h, L.1]
    have e1 (w) := ite_eq_right_iff.2 fun h => (e0 w h).symm
    --> e1 : ∀ (w : ℕ), (if w % 64 = 0 then 0 else C.ev (C.U ω C.J) CN A n w) = C.ev (C.U ω C.J) CN A n w
    rw [tree, C.leaf_eq ω h1]
    --> ⊢ 274877906944 ∣ … - (↑(C.val (C.U ω C.J) (C.N i)) - 274877906944 + ∑ j ∈ range (C.N i % 64 - width (C.N i)), if C.kid (C.N i) j = 0 then 0 else ↑(C.X ω (width (C.N i) + j)) * C.tree ω (n + 1) (C.kid (C.N i) j))
    simp only [ev, e1]
    --> ⊢ 274877906944 ∣ ↑(C.val (C.U ω C.J) (C.N i) + ∑ x ∈ range (CN (C.N i % 64) % 64 - CN (width (C.N i)) % 64), (C.val (C.U ω C.J) (C.N (C.N i / 4096 % 16777216 + A (CN (width (C.N i)) % 64 + x + 1) - 1)) + C.ev (C.U ω C.J) CN A n (C.N (C.N i / 4096 % 16777216 + A (CN (width (C.N i)) % 64 + x + 1) - 1)))) - …
    rw [L.sum S ((width_lt _).trans (by simp)) (by omega) fun j => (fun x => C.val _ x + C.ev _ CN A n x) (C.N (C.N i / §12 % §24 + j - 1)),
      Nat.cast_add, Nat.cast_sum, add_sub_add_comm, sub_sub_cancel, ← sum_sub_distrib]
    --> ⊢ 274877906944 ∣ 274877906944 + ∑ x ∈ range (C.N i % 64 - width (C.N i)), (↑(bit (C.U ω C.J) (width (C.N i) + x) * (fun x => C.val (C.U ω C.J) x + C.ev (C.U ω C.J) CN A n x) (C.N (C.N i / 4096 % 16777216 + (width (C.N i) + x + 1) - 1))) - if C.kid (C.N i) x = 0 then 0 else ↑(C.X ω (width (C.N i) + x)) * C.tree ω (n + 1) (C.kid (C.N i) x))
    refine dvd_add dvd_rfl (dvd_sum fun j hj => ?_)
    --> j : ℕ;  hj : j ∈ range (C.N i % 64 - width (C.N i))
    --> ⊢ 274877906944 ∣ ↑(bit (C.U ω C.J) (width (C.N i) + j) * … (C.N (C.N i / 4096 % 16777216 + (width (C.N i) + j + 1) - 1))) - if C.kid (C.N i) j = 0 then 0 else ↑(C.X ω (width (C.N i) + j)) * C.tree ω (n + 1) (C.kid (C.N i) j)
    rw [mem_range] at hj
    --> hj : j < C.N i % 64 - width (C.N i)
    rw [show bit (C.U ω C.J) (_ + j) = _ from bit_sum (C.X_lt ω) (i := width (C.N i) + j) (by omega), Nat.add_succ_sub_one, ← kid, X]; split_ifs with _ c
    --> _ : xs ω (C.lit (width (C.N i) + j) + 8224) = 1 ↔ C.pol (width (C.N i) + j) = 0
    --> c : C.kid (C.N i) j = 0
    --> ⊢ 274877906944 ∣ ↑(1 * (fun x => C.val (C.U ω C.J) x + C.ev (C.U ω C.J) CN A n x) (C.kid (C.N i) j)) - 0
    · simp [c, e0, val, vt, width, p2_eq, Nat.mod_one, h0]
    --> _ : xs ω (C.lit (width (C.N i) + j) + 8224) = 1 ↔ C.pol (width (C.N i) + j) = 0
    --> c : ¬C.kid (C.N i) j = 0
    --> ⊢ 274877906944 ∣ ↑(1 * … (C.kid (C.N i) j)) - ↑1 * C.tree ω (n + 1) (C.kid (C.N i) j)
    · rw [Nat.cast_one, one_mul, one_mul]; /-> ⊢ 274877906944 ∣ ↑(… (C.kid (C.N i) j)) - C.tree ω (n + 1) (C.kid (C.N i) j) -/ exact ih (by omega)
    --> _ : ¬(xs ω (C.lit (width (C.N i) + j) + 8224) = 1 ↔ C.pol (width (C.N i) + j) = 0)
    --> h✝ : C.kid (C.N i) j = 0
    --> ⊢ 274877906944 ∣ ↑(0 * (fun x => C.val (C.U ω C.J) x + C.ev (C.U ω C.J) CN A n x) (C.kid (C.N i) j)) - 0
    all_goals simp

lemma mask_eq (H : C.OK) {p : ℕ} (hp : p < 24576 ∧ 8479 ≤ p + C.low) (z : ℕ) : (C.mask p z : ℤ) = 2 ^ 53 + ∑ j ∈ range C.J,
    (if z % §16 = p + C.lit j - 8224 then 1 else 0) * ((1 - 2 * C.pol j) * 2 ^ j : ℤ) := by
  obtain ⟨-, -, hf, -, -, -, -, hl, -, -, -, -, -, _⟩ := H
  --> hf : C.flips < 9007199254740992
  --> hl : ∀ j < C.J, C.lit j % 256 < 64 ∧ C.low < C.lit j ∧ C.lit j < C.low + C.size ∧ C.pol j < 2 ∧ C.hint (C.lit j) ≠ 0
  --> right✝ : C.low + C.size ≤ 16384
  rw [mask]; generalize e : min _ C.size = s
  --> s : ℕ;  e : min ((z % 65536 + (73760 - (p + C.low))) % 65536) C.size = s  ⊢ ↑(C.MASK s) = …
  have key (j) (hj : j ∈ range C.J) : z % §16 = p + C.lit j - 8224 ↔ C.lit j = s + C.low := by
    have := hl j (mem_range.1 hj); /-> this : C.lit j % 256 < 64 ∧ C.low < C.lit j ∧ C.lit j < C.low + C.size ∧ C.pol j < 2 ∧ C.hint (C.lit j) ≠ 0 -/ omega
  simp +contextual only [key]
  --> ⊢ ↑(C.MASK s) = 2 ^ 53 + ∑ x ∈ range C.J, (if C.lit x = s + C.low then 1 else 0) * ((1 - 2 * ↑(C.pol x)) * 2 ^ x)
  rw [MASK]; split_ifs with c
  --> c : C.hint (s + C.low) = 0  ⊢ ↑9007199254740992 = …
  · rw [sum_eq_zero fun j hj => by rw [if_neg fun e => (hl j (mem_range.1 hj)).2.2.2.2 (by rw [e, c]), zero_mul]]; /-> ⊢ ↑9007199254740992 = 2 ^ 53 + 0 -/ rfl
  --> c : ¬C.hint (s + C.low) = 0  ⊢ ↑(9007199254740992 + C.part_ s 0 - C.part_ s 1) = …
  have : C.part_ s 1 ≤ C.flips := sum_le_sum fun j _ => by split_ifs with c <;> simp [c]
  rw [Nat.cast_sub (by omega)]; push_cast [part_]
  --> ⊢ ((9007199254740992 + ∑ x ∈ range C.J, if C.lit x = s + C.low ∧ C.pol x = 0 then 2 ^ x else 0) - ∑ x ∈ range C.J, if C.lit x = s + C.low ∧ C.pol x = 1 then 2 ^ x else 0) = 9007199254740992 + …
  rw [add_sub_assoc, ← sum_sub_distrib]
  --> ⊢ 9007199254740992 + ∑ x ∈ range C.J, ((if C.lit x = s + C.low ∧ C.pol x = 0 then 2 ^ x else 0) - …) = …
  refine congrArg _ (sum_congr rfl fun j hj => ?_)
  --> j : ℕ;  hj : j ∈ range C.J
  --> ⊢ ((if C.lit j = s + C.low ∧ C.pol j = 0 then 2 ^ j else 0) - if C.lit j = s + C.low ∧ C.pol j = 1 then 2 ^ j else 0) = (if C.lit j = s + C.low then 1 else 0) * ((1 - 2 * ↑(C.pol j)) * 2 ^ j)
  have := (hl j (mem_range.1 hj)).2.2.2.1
  --> this : C.pol j < 2
  interval_cases C.pol j <;> simp [neg_ite]

lemma readout_eq (H : C.OK) {T : ℕ → ℕ} {f : ℕ} {ω : Env} (E : Ents T f) (g : Geo T f ω) (hf : f ≠ 0)
    (hs : 8479 ≤ ps (T f) + C.low) : C.readout T f = C.U ω C.J := by
  have box := (E.ent ⟨hf, le_rfl⟩).box
  --> box : 256 ≤ ps (T f) ∧ (ps (T f) / 256 ≤ f ∧ ps (T f) < 24576 ∧ ps (T f) / 256 % 2 = f % 2) ∧ 32 ≤ ps (T f) % 256 ∧ ps (T f) % 256 < 224
  refine Nat.sub_eq_of_eq_add' ?_
  --> ⊢ ∑ j ∈ range ((f - 1) / 2), ((fun i => C.mask (ps (T f)) (T i)) (2 * j + 1) + (fun i => C.mask (ps (T f)) (T i)) (2 * j + 2)) + (fun i => C.mask (ps (T f)) (T i)) ((f - 1) % 2 * (f - 1)) + C.flips = ((f - 1) / 2 * 2 + 1) * 9007199254740992 + C.U ω C.J
  let I (i j) : ℤ := if T i % §16 = ps (T f) + C.lit j - 8224 then 1 else 0
  have key (j) (hj : j ∈ range C.J) : (∑ i ∈ range ((f - 1) / 2), (I (2 * i + 1) j + I (2 * i + 2) j) + I ((f - 1) % 2 * (f - 1)) j) *
      ((1 - 2 * C.pol j) * 2 ^ j) + C.pol j * 2 ^ j = C.X ω j * 2 ^ j := by
    obtain ⟨l1, l2, l3, l4, -⟩ := H.2.2.2.2.2.2.2.1 j (mem_range.1 hj)
    --> l1 : C.lit j % 256 < 64;  l2 : C.low < C.lit j;  l3 : C.lit j < C.low + C.size;  l4 : C.pol j < 2
    obtain ⟨x, hx, e⟩ : ∃ x, (256 ≤ x ∧ x < §15) ∧ ps (T f) + C.lit j - 8224 = x := ⟨_, by omega, rfl⟩
    obtain ⟨t, -, t1, t2⟩ := E.first (x := x) (by omega)
    --> t : ℕ;  t1 : ∀ i ≤ f, T i % 65536 = x ↔ i = t;  t2 : ∀ m ≤ f + 1, Has T m x ↔ t < m
    have t0 := t1 0
    --> t0 : 0 ≤ f → (T 0 % 65536 = x ↔ 0 = t)
    have i (i) (hi : i ≤ f) : I i j = if i = t then 1 else 0 := by simp only [I, e, t1 i hi]
    have s (n) (hn : 2 * n ≤ f) : ∑ i ∈ range n, (I (2 * i + 1) j + I (2 * i + 2) j) = if 0 < t ∧ t ≤ 2 * n then 1 else 0 := by
      clear * - i hn
      induction n with
      --> hn : 2 * 0 ≤ f
      --> ⊢ ∑ i ∈ range 0, (I (2 * i + 1) j + I (2 * i + 2) j) = if 0 < t ∧ t ≤ 2 * 0 then 1 else 0
      | zero => rw [sum_range_zero]; /-> ⊢ 0 = if 0 < t ∧ t ≤ 2 * 0 then 1 else 0 -/ omega
      --> ih : 2 * n ≤ f → ∑ i ∈ range n, (I (2 * i + 1) j + I (2 * i + 2) j) = if 0 < t ∧ t ≤ 2 * n then 1 else 0
      --> hn : 2 * (n + 1) ≤ f
      --> ⊢ ∑ i ∈ range (n + 1), (I (2 * i + 1) j + I (2 * i + 2) j) = if 0 < t ∧ t ≤ 2 * (n + 1) then 1 else 0
      | succ n ih => rw [sum_range_succ, ih, i, i] <;> omega
    have h : xs ω (C.lit j + 8224) = if t < f then 1 else 0 := by
      rw [xs_site _ l1, show site (C.lit j) = dc x - dc (ps (T f)) by clear * - l1 box e hx; simp [site, dc]; omega, ← g.has hx.1]
      --> ⊢ ↑(has T f x) = if t < f then 1 else 0
      simp [has, t2]
    rw [show _ + I _ j = if t < f then 1 else 0 by
      rw [E.1] at t0; clear * - s i t0 hx
      --> t0 : 0 ≤ f → (0 % 65536 = x ↔ 0 = t)
      rcases Nat.mod_two_eq_zero_or_one (f - 1) with c | c <;> rw [c, s, i] <;> omega, X, h]
    --> ⊢ (if t < f then 1 else 0) * ((1 - 2 * ↑(C.pol j)) * 2 ^ j) + ↑(C.pol j) * 2 ^ j = ↑(if (if t < f then 1 else 0) = 1 ↔ C.pol j = 0 then 1 else 0) * 2 ^ j
    by_cases c : t < f <;> interval_cases C.pol j <;> simp [c]
  have := sum_congr rfl key
  --> this : ∑ x ∈ range C.J, ((∑ i ∈ range ((f - 1) / 2), (I (2 * i + 1) x + I (2 * i + 2) x) + I ((f - 1) % 2 * (f - 1)) x) * ((1 - 2 * ↑(C.pol x)) * 2 ^ x) + ↑(C.pol x) * 2 ^ x) = ∑ x ∈ range C.J, ↑(C.X ω x) * 2 ^ x
  generalize (f - 1) / 2 = m, (f - 1) % 2 * (f - 1) = l at this
  --> m l : ℕ
  --> this : ∑ x ∈ range C.J, ((∑ i ∈ range m, (I (2 * i + 1) x + I (2 * i + 2) x) + I l x) * ((1 - 2 * ↑(C.pol x)) * 2 ^ x) + ↑(C.pol x) * 2 ^ x) = ∑ x ∈ range C.J, ↑(C.X ω x) * 2 ^ x
  --> ⊢ ∑ j ∈ range m, … + (fun i => C.mask (ps (T f)) (T i)) l + C.flips = (m * 2 + 1) * 9007199254740992 + C.U ω C.J
  simp only [add_mul, sum_mul, sum_add_distrib, I] at this
  zify [flips, U]; simp only [mask_eq H ⟨box.2.1.2.1, hs⟩, sum_add_distrib, sum_comm (s := range m), sum_const, card_range, nsmul_eq_mul]
  linarith only [this]

variable (C)

def trial (T : ℕ → ℕ) (CN A : ℕ → ℕ → ℕ) (least : ℕ) (d : Draw) (c steps : ℕ) : ℕ :=
  let e := T (c + steps)
  let w := e / §34
  let m := level least w (randint d (2 * (pv e - c) + 3))
  let long := if c + 95 < pv e then 1 else 0
  if c = 0 ∨ 1024 ≤ c + steps ∨ e % §16 ≠ §15 then 0 else
  if Off least w then 0 else if LV m = 0 then 1 + 32 * long else
  if ps (T (pv e)) + C.low < 8479 then 0 else C.readout T (pv e) * 64 + (m + 32 * long)

def worth (CN A : ℕ → ℕ → ℕ) (x : ℕ) : ℕ :=
  (if LV (x % 32) = 0 then §38 else C.value (x / 64) (CN (x / 64)) (A (x / 64)) * LV (x % 32) / §11 + §38 - LV (x % 32) * §26) + 44 + x / 32 % 2 * 320

def at_ (p j : ℕ) : ℕ := if j < C.k then C.sk (perm C.k p j) else 8224
def task (p least : ℕ) : Task := ⟨C.k, least, fun j => site (C.at_ p j), fun ω => C.poly ω, C.b⟩
def Local : Prop := ∀ ω, |C.poly ω| ≤ C.b

variable {C}

lemma perm_zero (k p : ℕ) : perm k p 0 = p % k := by rw [perm]; /-> ⊢ (if 0 = 0 then p % k else have j := if 0 = 0 then 0 else perm (k - 1) (p / k) (0 - 1); if j < p % k then j else j + 1) = p % k -/ rfl
lemma perm_succ (k p i : ℕ) : perm k p (i + 1) = skip (p % k) (perm (k - 1) (p / k) i) := by rw [perm]; /-> ⊢ (if i + 1 = 0 then p % k else have j := if i + 1 = 0 then 0 else perm (k - 1) (p / k) (i + 1 - 1); if j < p % k then j else j + 1) = … -/ rfl

lemma perm_lt {k i : ℕ} (p : ℕ) (h : i < k) : perm k p i < k := by
  induction i generalizing k p with
  --> h : 0 < k  ⊢ perm k p 0 < k
  | zero => rw [perm_zero]; /-> ⊢ p % k < k -/ exact p.mod_lt h
  --> ih : ∀ {k : ℕ} (p : ℕ), i < k → perm k p i < k;  h : i + 1 < k  ⊢ perm k p (i + 1) < k
  | succ i ih => have := @ih (k - 1) (p / k); rw [perm_succ, skip]; /-> this : i < k - 1 → perm (k - 1) (p / k) i < k - 1  ⊢ (if perm (k - 1) (p / k) i < p % k then perm (k - 1) (p / k) i else perm (k - 1) (p / k) i + 1) < k -/ split_ifs <;> omega

lemma pl_eq (k p : ℕ) (a : ℕ → Site) : pl k p a = (List.range k).map fun j => a (perm k p j) := by
  induction k generalizing p a <;> simp [pl, List.range_succ_eq_map, perm_zero, perm_succ, *]

lemma at_box (H : C.OK) (p j : ℕ) : C.at_ p j < 16384 ∧ C.at_ p j % 256 < 64 := by
  unfold at_; split_ifs with h
  --> h : j < C.k  ⊢ C.sk (perm C.k p j) < 16384 ∧ C.sk (perm C.k p j) % 256 < 64
  exacts [(H.2.2.2.2.2.2.1 _ (perm_lt p h)).imp_right And.left, by omega]

lemma task_ok (S : Static) (H : C.OK) (L : C.Local) (p least : ℕ) : (C.task p least).OK := by
  refine ⟨S, ⟨H.1, H.2.1⟩, by simp [task, at_, site, dc], fun j _ => ?_, fun ω => ?_, ?_⟩
  --> j : ℕ;  x✝ : j < (C.task p least).k
  --> ⊢ 256 ≤ idx ((C.task p least).tg j - (C.task p least).tg (j + 1)) ∧ idx ((C.task p least).tg j - (C.task p least).tg (j + 1)) < 32768
  · have := at_box H p j; have := at_box H p (j + 1)
    --> this✝ : C.at_ p j < 16384 ∧ C.at_ p j % 256 < 64
    --> this : C.at_ p (j + 1) < 16384 ∧ C.at_ p (j + 1) % 256 < 64
    simp only [task, idx, cd, site, dc, Prod.mk_sub_mk]; /-> ⊢ 256 ≤ (16512 + (256 * (↑(C.at_ p j) / 256 - 32 - (↑(C.at_ p (j + 1)) / 256 - 32)) + (↑(C.at_ p j) % 256 - 32 - (↑(C.at_ p (j + 1)) % 256 - 32)))).toNat ∧ (16512 + (256 * (↑(C.at_ p j) / 256 - 32 - (↑(C.at_ p (j + 1)) / 256 - 32)) + (↑(C.at_ p j) % 256 - 32 - (↑(C.at_ p (j + 1)) % 256 - 32)))).toNat < 32768 -/ omega
  --> ω : Env  ⊢ |(C.task p least).f ω| ≤ (C.task p least).b
  · simp only [task]; /-> ⊢ |↑(C.poly ω)| ≤ ↑C.b -/ exact_mod_cast L ω
  --> ⊢ (C.task p least).b ≤ 2 ^ 37
  · simp only [task]; /-> ⊢ ↑C.b ≤ 2 ^ 37 -/ exact_mod_cast H.2.2.2.1.le

lemma trial_ge (H : C.OK) {p least w ν s depth c n t : ℕ} (K : (C.task p least).OK) {T : ℕ → ℕ} {d : Draw} (hd : Words d ν)
    (hg : Good (1024 + s) ν) (hw : w < 2 ^ 11) (hc : cut d 35 0 ((64 - depth) * 32) = c)
    {CN A : ℕ → ℕ → ℕ} (L : ∀ u, IsList u (CN u) (A u)) (hT : IsTrail C.k (C.at_ p) (w * §53) d c T) (ht : t = C.trial T CN A least d c n) (h0 : t ≠ 0) :
    (C.task p least).ideal 1024 0 (w + 1) (env (1024 + s) ν) ((C.task p least).tg 0) (re (2 * · + 1) d) ≤ C.worth CN A t - 2 ^ 38 - 11 := by
  unfold trial at ht; extract_lets e w' m long at ht
  --> e w' m long : ℕ
  --> ht : t = if c = 0 ∨ 1024 ≤ c + n ∨ e % 65536 ≠ 32768 then 0 else if Off least w' then 0 else if LV m = 0 then 1 + 32 * long else if ps (T (pv e)) + C.low < 8479 then 0 else C.readout T (pv e) * 64 + (m + 32 * long)
  split at ht; /-> h✝ : c = 0 ∨ 1024 ≤ c + n ∨ e % 65536 ≠ 32768;  ht : t = 0 -/ omega
  --> h✝ : ¬(c = 0 ∨ 1024 ≤ c + n ∨ e % 65536 ≠ 32768)
  --> ht : t = if Off least w' then 0 else if LV m = 0 then 1 + 32 * long else if ps (T (pv e)) + C.low < 8479 then 0 else C.readout T (pv e) * 64 + (m + 32 * long)
  rename_i c1
  --> c1 : ¬(c = 0 ∨ 1024 ≤ c + n ∨ e % 65536 ≠ 32768)
  obtain _ | c := c
  --> hc : cut d 35 0 ((64 - depth) * 32) = 0;  hT : IsTrail C.k (C.at_ p) (w * 9007199254740992) d 0 T
  --> c1 : ¬(0 = 0 ∨ 1024 ≤ 0 + n ∨ e % 65536 ≠ 32768)
  · omega
  --> hc : cut d 35 0 ((64 - depth) * 32) = c + 1
  --> hT : IsTrail C.k (C.at_ p) (w * 9007199254740992) d (c + 1) T
  --> c1 : ¬(c + 1 = 0 ∨ 1024 ≤ c + 1 + n ∨ e % 65536 ≠ 32768)
  obtain ⟨c2, c3⟩ := cut_spec hd hg (by omega) (by omega)
    (by rw [show (64 - depth) * 32 / 4096 = 16 * 0 by omega]; exact ⟨by omega, by omega⟩) hc
  --> c2 : c ≤ 576;  c3 : ∀ z ∈ env (1024 + s - c) (ν / 10 ^ c), z.1 < 0
  obtain ⟨ω, E, g, f0, w1, h⟩ := trail_spec K (fun j => ⟨rfl, (at_box H p j).2⟩) hT hd hw c2 c3 (e := e) (by omega) rfl (by omega)
  --> ω : Env;  E : Ents T (pv e);  g : Geo T (pv e) ω;  f0 : pv e ≠ 0;  w1 : e / 17179869184 ≤ 2 ^ 11
  --> h : (C.task p least).ideal 1024 0 (w + 1) (env (1024 + s - c + c) ν) ((C.task p least).tg 0) (re (fun x => 2 * x + 1) d) ≤ (↑(pv e) - ↑c) / 3 + (C.task p least).fin (e / 17179869184) ω (randint d (2 * (pv e - (c + 1)) + 3))
  rw [Nat.sub_add_cancel (by omega)] at h
  --> h : (C.task p least).ideal 1024 0 (w + 1) (env (1024 + s) ν) ((C.task p least).tg 0) (re (fun x => 2 * x + 1) d) ≤ …
  have l0 : long < 2 ∧ pv e ≤ c + 96 + 960 * long := by
    have : pv e < 1024 := Nat.mod_lt _ (by simp)
    unfold long; generalize pv e = f at this; clear * - this; /-> f : ℕ;  this : f < 1024  ⊢ (if c + 1 + 95 < f then 1 else 0) < 2 ∧ f ≤ c + 96 + 960 * if c + 1 + 95 < f then 1 else 0 -/ split <;> omega
  have l1 := l0.2
  --> l1 : pv e ≤ c + 96 + 960 * long
  have m1 : m < 32 := level_lt ..
  rify at l1
  --> l1 : ↑(pv e) ≤ ↑c + 96 + 960 * ↑long
  refine h.trans ?_
  --> ⊢ (↑(pv e) - ↑c) / 3 + (C.task p least).fin (e / 17179869184) ω (randint d (2 * (pv e - (c + 1)) + 3)) ≤ ↑(C.worth CN A t) - 2 ^ 38 - 11
  split at ht; /-> h✝ : Off least w';  ht : t = 0 -/ exact (h0 ht).elim
  --> h✝ : ¬Off least w'
  --> ht : t = if LV m = 0 then 1 + 32 * long else if ps (T (pv e)) + C.low < 8479 then 0 else C.readout T (pv e) * 64 + (m + 32 * long)
  rw [Task.fin, rounded, if_neg (by assumption)]
  --> ⊢ (↑(pv e) - ↑c) / 3 + (C.task p least).f ω * ↑(LV (level (C.task p least).least (e / 17179869184) …)) / 2 ^ 11 ≤ ↑(C.worth CN A t) - 2 ^ 38 - 11
  change (_ : ℝ) + C.poly ω * LV m / 2 ^ 11 ≤ _
  --> ⊢ (↑(pv e) - ↑c) / 3 + ↑(C.poly ω) * ↑(LV m) / 2 ^ 11 ≤ ↑(C.worth CN A t) - 2 ^ 38 - 11
  clear_value m long; replace l0 := l0.1
  --> l0 : long < 2
  generalize hu : C.readout T (pv e) = u at ht
  --> u : ℕ;  hu : C.readout T (pv e) = u
  --> ht : t = if LV m = 0 then 1 + 32 * long else if ps (T (pv e)) + C.low < 8479 then 0 else u * 64 + (m + 32 * long)
  rw [worth]; split_ifs at ht with c4 c5
  --> c4 : LV m = 0;  ht : t = 1 + 32 * long
  --> ⊢ … ≤ ↑((if LV (t % 32) = 0 then 274877906944 else C.value (t / 64) (CN (t / 64)) (A (t / 64)) * LV (t % 32) / 2048 + 274877906944 - LV (t % 32) * 67108864) + 44 + t / 32 % 2 * 320) - 2 ^ 38 - 11
  · rw [c4, show t % 32 = 1 by clear * - ht; omega, show t / 32 % 2 = long by clear * - ht l0; omega, if_pos (by decide +kernel)]
    --> ⊢ (↑(pv e) - ↑c) / 3 + ↑(C.poly ω) * ↑0 / 2 ^ 11 ≤ ↑(274877906944 + 44 + long * 320) - 2 ^ 38 - 11
    push_cast; /-> ⊢ (↑(pv e) - ↑c) / 3 + ↑(C.poly ω) * 0 / 2 ^ 11 ≤ 274877906988 + ↑long * 320 - 2 ^ 38 - 11 -/ linarith only [l1]
  --> c4 : ¬LV m = 0;  c5 : ps (T (pv e)) + C.low < 8479;  ht : t = 0
  --> ⊢ … ≤ ↑((if LV (t % 32) = 0 then 274877906944 else C.value (t / 64) (CN (t / 64)) (A (t / 64)) * LV (t % 32) / 2048 + 274877906944 - LV (t % 32) * 67108864) + 44 + t / 32 % 2 * 320) - 2 ^ 38 - 11
  · exact (h0 ht).elim
  --> c4 : ¬LV m = 0;  c5 : ¬ps (T (pv e)) + C.low < 8479;  ht : t = u * 64 + (m + 32 * long)
  --> ⊢ … ≤ ↑((if LV (t % 32) = 0 then 274877906944 else C.value (t / 64) (CN (t / 64)) (A (t / 64)) * LV (t % 32) / 2048 + 274877906944 - LV (t % 32) * 67108864) + 44 + t / 32 % 2 * 320) - 2 ^ 38 - 11
  have hv : C.poly ω = C.value u (CN u) (A u) - 2 ^ 37 := by
    have h1 : _ ∣ _ - C.poly ω := ev_eq K.S H (L _) 9 H.2.2.2.2.1
    --> h1 : 274877906944 ∣ ↑(C.val (C.U ω C.J) (C.N 1) + C.ev (C.U ω C.J) (CN (C.U ω C.J)) (A (C.U ω C.J)) 9 (C.N 1)) - C.poly ω
    have h2 : |C.poly ω| ≤ C.b := (Int.cast_le (R := ℝ)).1 (by rw [Int.cast_abs, Int.cast_natCast]; exact K.f ω)
    have h3 := H.2.2.2.1
    --> h3 : C.b < 137438953472
    rw [value, ← hu, readout_eq H E g f0 (by omega)]
    --> ⊢ C.poly ω = ↑((C.val (C.U ω C.J) (C.N 1) + C.ev (C.U ω C.J) (CN (C.U ω C.J)) (A (C.U ω C.J)) 9 (C.N 1) + 137438953472) % 274877906944) - 2 ^ 37
    clear * - h1 h2 h3; generalize C.poly ω = a, C.val _ _ + C.ev _ _ _ _ _ = v at *; rw [abs_le] at h2; /-> a : ℤ;  v : ℕ;  h1 : 274877906944 ∣ ↑v - a;  h2 : -↑C.b ≤ a ∧ a ≤ ↑C.b  ⊢ a = ↑((v + 137438953472) % 274877906944) - 2 ^ 37 -/ omega
  obtain ⟨t1, t2, t3⟩ : t % 32 = m ∧ t / 32 % 2 = long ∧ t / 64 = u := by clear * - ht l0 m1; omega
  rw [t1, t2, t3, if_neg c4, hv]
  --> ⊢ (↑(pv e) - ↑c) / 3 + ↑(↑(C.value u (CN u) (A u)) - 2 ^ 37) * ↑(LV m) / 2 ^ 11 ≤ ↑(C.value u (CN u) (A u) * LV m / 2048 + 274877906944 - LV m * 67108864 + 44 + long * 320) - 2 ^ 38 - 11
  generalize C.value _ _ _ = v, LV m = m
  --> m1 : m✝ < 32;  c4 : ¬LV m✝ = 0;  ht : t = u * 64 + (m✝ + 32 * long);  t1 : t % 32 = m✝;  v : ℕ
  --> ⊢ (↑(pv e) - ↑c) / 3 + ↑(↑v - 2 ^ 37) * ↑m / 2 ^ 11 ≤ ↑(v * m / 2048 + 274877906944 - m * 67108864 + 44 + long * 320) - 2 ^ 38 - 11
  generalize e : _ - m * §26 = t
  --> h0 : t✝ ≠ 0;  c1 : ¬(c + 1 = 0 ∨ 1024 ≤ c + 1 + n ∨ e✝ % 65536 ≠ 32768);  E : Ents T (pv e✝)
  --> g : Geo T (pv e✝) ω;  f0 : pv e✝ ≠ 0;  w1 : e✝ / 17179869184 ≤ 2 ^ 11
  --> h : … ≤ (↑(pv e✝) - ↑c) / 3 + (C.task p least).fin (e✝ / 17179869184) ω (randint d (2 * (pv e✝ - (c + 1)) + 3))
  --> l1 : ↑(pv e✝) ≤ ↑c + 96 + 960 * ↑long;  hu : C.readout T (pv e✝) = u
  --> c5 : ¬ps (T (pv e✝)) + C.low < 8479;  ht : t✝ = u * 64 + (m✝ + 32 * long);  t1 : t✝ % 32 = m✝
  --> t2 : t✝ / 32 % 2 = long;  t3 : t✝ / 64 = u;  e : v * m / 2048 + 274877906944 - m * 67108864 = t
  --> ⊢ (↑(pv e✝) - ↑c) / 3 + ↑(↑v - 2 ^ 37) * ↑m / 2 ^ 11 ≤ ↑(t + 44 + long * 320) - 2 ^ 38 - 11
  have : v * m + 2 ^ 49 ≤ 2 ^ 11 * (t + 1) + 2 ^ 37 * m := by clear * - e; omega
  rify at this; push_cast; /-> this : ↑v * ↑m + 2 ^ 49 ≤ 2 ^ 11 * (↑t + 1) + 2 ^ 37 * ↑m  ⊢ (↑(pv e✝) - ↑c) / 3 + (↑v - 137438953472) * ↑m / 2 ^ 11 ≤ ↑t + 44 + ↑long * 320 - 2 ^ 38 - 11 -/ linarith only [this, l1]
end Cls

end
end ERW
/-! Betting: the statistic is at least the true rate, unless we are unlucky. -/
namespace ERW
noncomputable section
open Finset Chance Numerics
set_option maxHeartbeats 200000

def gain (θ x : ℝ) : ℝ := if x < θ then Real.exp (-x) else 0
lemma gain_nonneg (θ x : ℝ) : 0 ≤ gain θ x := by unfold gain; /-> ⊢ 0 ≤ if x < θ then Real.exp (-x) else 0 -/ positivity

/-- `Z` is an estimate from above of the rate of `a`. Values from `θ` up mean that a check failed. -/
def Bet (θ : ℝ) (Z : Draw → ℝ) (a : ℕ → ℝ) : Prop :=
  (∃ d, Z d < θ) → ∀ ε > 0, ∃ δ, Rate a δ ∧ Up (fun d => gain θ (Z d)) (Real.exp (ε - δ))

lemma term_le {n i : ℕ} {f : ℕ → ℝ} {L : ℝ} (h0 : 0 ≤ L) (h : ∀ i, -L ≤ f i) (hi : i < n) :
    f i ≤ ∑ i ∈ range n, f i + n * L := by
  have := single_le_sum (f := fun i => f i + L) (fun i _ => by linarith [h i]) (mem_range.2 hi)
  --> this : f i + L ≤ ∑ x ∈ range n, (f x + L)
  simp [sum_add_distrib] at this; /-> this : f i + L ≤ ∑ x ∈ range n, f x + ↑n * L -/ linarith

lemma Bet.sum {n : ℕ} {θ θ' L : ℝ} {Z : ℕ → Draw → ℝ} {a : ℕ → ℕ → ℝ} (h : ∀ i < n, Bet θ (Z i) (a i)) (h0 : 0 ≤ L)
    (hL : ∀ i d, -L ≤ Z i d) (hθ : θ' + n * L ≤ θ) :
    Bet θ' (fun d => ∑ i ∈ range n, Z i (part d i)) fun t => ∑ i ∈ range n, a i t := by
  have lt (d : Draw) (hd : ∑ i ∈ range n, Z i (part d i) < θ') (i) (hi : i < n) : Z i (part d i) < θ := by
    linarith [term_le h0 (fun i => hL i (part d i)) hi]
  rintro ⟨d, hd⟩ ε hε
  --> d : Draw;  hd : (fun d => ∑ i ∈ range n, Z i (part d i)) d < θ';  ε : ℝ;  hε : ε > 0
  --> ⊢ ∃ δ, Rate (fun t => ∑ i ∈ range n, a i t) δ ∧ Up (fun d => gain θ' (… d)) (Real.exp (ε - δ))
  choose! δ r u using fun i hi => h i hi ⟨_, lt d hd i hi⟩ (ε / (n + 1)) (by positivity)
  --> δ : ℕ → ℝ;  r : ∀ i < n, Rate (a i) (δ i)
  --> u : ∀ i < n, Up (fun d => gain θ (Z i d)) (Real.exp (ε / (↑n + 1) - δ i))
  choose! C r using r
  --> C : ℕ → ℝ;  r : ∀ i < n, ∀ (n : ℕ), a i n ≤ ↑n * δ i + C i
  refine ⟨∑ i ∈ range n, δ i, ⟨∑ i ∈ range n, C i, fun t => ?_⟩, (Up.prod u fun _ _ => gain_nonneg ..).mono (fun d => ?_) ?_⟩
  --> t : ℕ  ⊢ (fun t => ∑ i ∈ range n, a i t) t ≤ ↑t * ∑ i ∈ range n, δ i + ∑ i ∈ range n, C i
  · rw [mul_sum, ← sum_add_distrib]; /-> ⊢ (fun t => ∑ i ∈ range n, a i t) t ≤ ∑ x ∈ range n, (↑t * δ x + C x) -/ exact sum_le_sum fun i hi => r i (mem_range.1 hi) t
  --> hd : (fun d => ∑ i ∈ range n, Z i (part d i)) d✝ < θ'
  --> ⊢ gain θ' ((fun d => ∑ i ∈ range n, Z i (part d i)) d) ≤ ∏ i ∈ range n, gain θ (Z i (part d i))
  · rw [gain]; split_ifs with c
    --> c : (fun d => ∑ i ∈ range n, Z i (part d i)) d < θ'
    --> ⊢ Real.exp (-(fun d => ∑ i ∈ range n, Z i (part d i)) d) ≤ ∏ i ∈ range n, gain θ (Z i (part d i))
    · rw [← sum_neg_distrib, Real.exp_sum]; /-> ⊢ ∏ x ∈ range n, Real.exp (-Z x (part d x)) ≤ ∏ i ∈ range n, gain θ (Z i (part d i)) -/ exact (prod_congr rfl fun i hi => if_pos (lt d c i (mem_range.1 hi))).ge
    --> c : ¬(fun d => ∑ i ∈ range n, Z i (part d i)) d < θ'  ⊢ 0 ≤ ∏ i ∈ range n, gain θ (Z i (part d i))
    · exact prod_nonneg fun _ _ => gain_nonneg ..
  --> ⊢ ∏ i ∈ range n, Real.exp (ε / (↑n + 1) - δ i) ≤ Real.exp (ε - ∑ i ∈ range n, δ i)
  · rw [← Real.exp_sum, sum_sub_distrib, sum_const, card_range, nsmul_eq_mul]; gcongr
    --> ⊢ ↑n * (ε / (↑n + 1)) ≤ ε
    rw [← mul_div_assoc, div_le_iff₀ (by positivity)]; /-> ⊢ ↑n * ε ≤ ε * (↑n + 1) -/ linarith

def clamp (x : ℝ) : ℝ := if |x| < 1073741824 then x else 1180591620717411303424

lemma clamp_mem (x : ℝ) : -2 ^ 30 ≤ clamp x ∧ clamp x ≤ 2 ^ 70 := by
  simp only [clamp, abs_lt]; /-> ⊢ (-2 ^ 30 ≤ if -1073741824 < x ∧ x < 1073741824 then x else 1180591620717411303424) ∧ (if -1073741824 < x ∧ x < 1073741824 then x else 1180591620717411303424) ≤ 2 ^ 70 -/ split_ifs <;> constructor <;> linarith

lemma Bet.clamp {Z : Draw → ℝ} {a : ℕ → ℝ} (h : Bet (2 ^ 70) Z a) : Bet (2 ^ 70) (fun d => clamp (Z d)) a := by
  have e {x : ℝ} (h : ERW.clamp x < 2 ^ 70) : ERW.clamp x = x := by
    unfold ERW.clamp at *; /-> h : (if |x| < 1073741824 then x else 1180591620717411303424) < 2 ^ 70  ⊢ (if |x| < 1073741824 then x else 1180591620717411303424) = x -/ split_ifs at h ⊢ <;> linarith
  rintro ⟨d, hd⟩ ε hε
  --> d : Draw;  hd : (fun d => ERW.clamp (Z d)) d < 2 ^ 70;  ε : ℝ;  hε : ε > 0
  --> ⊢ ∃ δ, Rate a δ ∧ Up (fun d => gain (2 ^ 70) ((fun d => ERW.clamp (Z d)) d)) (Real.exp (ε - δ))
  obtain ⟨δ, r, u⟩ := h ⟨d, e hd ▸ hd⟩ ε hε
  --> δ : ℝ;  r : Rate a δ;  u : Up (fun d => gain (2 ^ 70) (Z d)) (Real.exp (ε - δ))
  refine ⟨δ, r, u.mono (fun d => ?_) le_rfl⟩
  --> hd : (fun d => ERW.clamp (Z d)) d✝ < 2 ^ 70
  --> ⊢ gain (2 ^ 70) ((fun d => ERW.clamp (Z d)) d) ≤ gain (2 ^ 70) (Z d)
  by_cases c : ERW.clamp (Z d) < 2 ^ 70
  --> c : ERW.clamp (Z d) < 2 ^ 70
  · simp [e c]
  --> c : ¬ERW.clamp (Z d) < 2 ^ 70
  · exact (if_neg c).trans_le (gain_nonneg ..)

lemma exp_le {y c : ℝ} (h1 : y ≤ c) (h0 : 0 ≤ c) (h2 : c < 1) : Real.exp (-(y + y ^ 2 / (2 * (1 - c)))) ≤ 1 - y := by
  have hc : 0 < 1 - c := by linarith
  let f (y : ℝ) := Real.log (1 - y) + (y + y ^ 2 / (2 * (1 - c)))
  have der (x) (hx : x ≤ c) : HasDerivAt f (x * ((c - x) / (1 - x) / (1 - c))) x := by
    have : 1 - x ≠ 0 := by linarith
    refine ((((hasDerivAt_id' x).const_sub 1).log this).add ((hasDerivAt_id' x).add ((hasDerivAt_pow 2 x).div_const _))).congr_deriv ?_
    --> ⊢ -1 / (1 - x) + (1 + ↑2 * x ^ (2 - 1) / (2 * (1 - c))) = x * ((c - x) / (1 - x) / (1 - c))
    field_simp; /-> ⊢ -(2 * (1 - c)) + (1 - x) * (2 * (1 - c) + ↑2 * x ^ (2 - 1)) = x * 2 * (c - x) -/ ring
  have mvt {a b : ℝ} (l : a < b) (hb : b ≤ c) : ∃ x k, a < x ∧ x < b ∧ 0 ≤ k ∧ f b - f a = x * k := by
    obtain ⟨x, ⟨x1, x2⟩, e⟩ := exists_hasDerivAt_eq_slope f _ l
      (fun x hx => (der x (hx.2.trans hb)).continuousAt.continuousWithinAt) fun x hx => der x (hx.2.le.trans hb)
    --> x : ℝ;  e : x * ((c - x) / (1 - x) / (1 - c)) = (f b - f a) / (b - a);  x1 : a < x;  x2 : x < b
    rw [eq_div_iff (by linarith), mul_assoc] at e
    --> e : x * ((c - x) / (1 - x) / (1 - c) * (b - a)) = f b - f a
    exact ⟨x, _, x1, x2, mul_nonneg (div_nonneg (div_nonneg (by linarith) (by linarith)) hc.le) (by linarith), e.symm⟩
  have : f 0 ≤ f y := by
    rcases lt_trichotomy y 0 with l | rfl | l
    --> l : y < 0
    · obtain ⟨x, k, _, _, _, _⟩ := mvt l h0; /-> x k : ℝ;  left✝² : y < x;  left✝¹ : x < 0;  left✝ : 0 ≤ k;  right✝ : f 0 - f y = x * k -/ nlinarith
    --> h1 : 0 ≤ c  ⊢ f 0 ≤ f 0
    · rfl
    --> l : 0 < y
    · obtain ⟨x, k, _, _, _, _⟩ := mvt l h1; /-> x k : ℝ;  left✝² : 0 < x;  left✝¹ : x < y;  left✝ : 0 ≤ k;  right✝ : f y - f 0 = x * k -/ nlinarith
  rw [← Real.le_log_iff_exp_le (by linarith)]; simp [f] at this; /-> this : 0 ≤ Real.log (1 - y) + (y + y ^ 2 / (2 * (1 - c)))  ⊢ -(y + y ^ 2 / (2 * (1 - c))) ≤ Real.log (1 - y) -/ linarith

def quad (h t : ℕ) : ℕ :=
  let s := (t - §38 + (§38 - t)) / 256 + 1
  s * s / ((h - (t - §38)) / 16777216) / 512 + 1

lemma dist_cast (a b : ℕ) : ((a - b + (b - a) : ℕ) : ℝ) = |(a : ℝ) - b| := by
  rcases le_total a b with h | h <;> simp [h, abs_of_nonpos, abs_of_nonneg]

lemma exp_quad {A : ℝ} {h t : ℕ} (A0 : 0 ≤ A) (A1 : h * A ≤ 1) (ht : t - 2 ^ 38 + 2 ^ 24 ≤ h) :
    Real.exp (-(A * (t - 2 ^ 38) + A * quad h t)) ≤ 1 + A * -(t - 2 ^ 38) := by
  have h0 : (0 : ℝ) < h := by norm_cast; /-> ⊢ 0 < h -/ omega
  rw [← le_div_iff₀' h0] at A1
  --> A1 : A ≤ 1 / ↑h
  obtain ⟨p, hp⟩ : ∃ p, p = t - §38 := ⟨_, rfl⟩
  have p1 : (t - 2 ^ 38 : ℝ) ≤ p := by rw [sub_le_iff_le_add]; norm_cast; /-> ⊢ t ≤ p + 2 ^ 38 -/ omega
  have p2 : p / (h : ℝ) < 1 := by rw [div_lt_one h0]; norm_cast; /-> ⊢ p < h -/ omega
  have key : (t - §38 + (§38 - t)) ^ 2 ≤ (h - p) * (2 * quad h t) := by
    unfold quad; extract_lets s
    --> s : ℕ  ⊢ … ≤ (h - p) * (2 * (s * s / ((h - (t - 274877906944)) / 16777216) / 512 + 1))
    have a : t - §38 + (§38 - t) ≤ 256 * s := by omega
    have b := Nat.lt_mul_div_succ (s * s) (b := (h - p) / 16777216) (by omega)
    --> b : s * s < (h - p) / 16777216 * (s * s / ((h - p) / 16777216) + 1)
    nth_grw 1 [Nat.add_one_le_of_lt (Nat.lt_mul_div_succ (s * s / _) (b := 512) (by simp))] at b
    --> b : s * s < (h - p) / 16777216 * (512 * (s * s / ((h - p) / 16777216) / 512 + 1))
    grw [a, ← hp]; nth_grw 1 [← Nat.div_mul_le_self (h - p) 16777216]; /-> ⊢ (256 * s) ^ 2 ≤ (h - p) / 16777216 * 16777216 * (2 * (s * s / ((h - p) / 16777216) / 512 + 1)) -/ linarith only [b]
  rw [← Nat.cast_le (α := ℝ), Nat.cast_pow, dist_cast, sq_abs, Nat.cast_mul, Nat.cast_sub (by omega)] at key
  --> key : (↑t - ↑274877906944) ^ 2 ≤ (↑h - ↑p) * ↑(2 * quad h t)
  refine le_trans ?_ ((exp_le (y := A * (t - 2 ^ 38)) (by grw [p1, A1, one_div_mul_eq_div]) (div_nonneg p.cast_nonneg h0.le) p2).trans_eq (by ring))
  --> ⊢ … ≤ Real.exp (-(A * (↑t - 2 ^ 38) + (A * (↑t - 2 ^ 38)) ^ 2 / (2 * (1 - ↑p / ↑h))))
  rw [Real.exp_le_exp, neg_le_neg_iff, add_le_add_iff_left, div_le_iff₀ (by linarith), mul_pow, sq A]
  --> ⊢ A * A * (↑t - 2 ^ 38) ^ 2 ≤ A * ↑(quad h t) * (2 * (1 - ↑p / ↑h))
  nth_grw 1 [A1]; push_cast at key; grw [show (2 : ℝ) ^ 38 = §38 by norm_num, key]; apply le_of_eq; /-> key : (↑t - 274877906944) ^ 2 ≤ (↑h - ↑p) * (2 * ↑(quad h t))  ⊢ 1 / ↑h * A * ((↑h - ↑p) * (2 * ↑(quad h t))) = A * ↑(quad h t) * (2 * (1 - ↑p / ↑h)) -/ field_simp

def stat (top bot : ℝ) (n h : ℕ) (o : Draw → ℕ) (d : Draw) : ℝ :=
  top * ((∑ i ∈ range n, (o (part d i) + quad h (o (part d i))) : ℕ) - n * §38) / bot

lemma stat_up {top bot μ : ℝ} {n h : ℕ} {o : Draw → ℕ} (t0 : 0 ≤ top) (b0 : 0 < bot) (A1 : h * top ≤ bot)
    (ho : ∀ d, o d - 2 ^ 38 + 2 ^ 24 ≤ h) (u : Up (fun d => -(o d - 2 ^ 38)) (-μ)) (θ : ℝ) :
    Up (fun d => gain θ (stat top bot n h o d)) (Real.exp (n * (top / bot * -μ))) := by
  have A0 := div_nonneg t0 b0.le
  --> A0 : 0 ≤ top / bot
  have := ((Up.const 1).add (u.smul A0)).mono (fun d => exp_quad A0 (by rwa [← mul_div_assoc, div_le_one b0]) (ho d))
    ((add_comm _ _).trans_le (Real.add_one_le_exp _))
  --> this : Up (fun d => Real.exp (-(top / bot * (↑(o d) - 2 ^ 38) + top / bot * ↑(quad h (o d))))) (Real.exp (top / bot * -μ))
  refine (Up.prod (n := n) (fun _ _ => this) fun _ _ => Real.exp_nonneg _).mono (fun d => ?_) (by
    --> ⊢ ∏ i ∈ range n, Real.exp (top / bot * -μ) ≤ Real.exp (↑n * (top / bot * -μ))
    rw [Real.exp_nat_mul, prod_const, card_range])
  --> d : Draw
  --> ⊢ gain θ (stat top bot n h o d) ≤ ∏ i ∈ range n, Real.exp (-(top / bot * (↑(o (part d i)) - 2 ^ 38) + top / bot * ↑(quad h (o (part d i)))))
  rw [gain, ← Real.exp_sum]; split_ifs
  --> h✝ : stat top bot n h o d < θ
  --> ⊢ Real.exp (-stat top bot n h o d) ≤ Real.exp (∑ x ∈ range n, -(top / bot * (↑(o (part d x)) - 2 ^ 38) + top / bot * ↑(quad h (o (part d x)))))
  · simp only [stat, sum_neg_distrib, sum_add_distrib, ← mul_sum, sum_sub_distrib, sum_const, card_range, Nat.cast_sum, Nat.cast_add]
    --> ⊢ Real.exp (-(top * (∑ x ∈ range n, ↑(o (part d x)) + ∑ x ∈ range n, ↑(quad h (o (part d x))) - ↑n * 274877906944) / bot)) ≤ Real.exp (-(top / bot * (∑ x ∈ range n, ↑(o (part d x)) - n • 2 ^ 38) + top / bot * ∑ i ∈ range n, ↑(quad h (o (part d i)))))
    apply le_of_eq; /-> ⊢ Real.exp (-(top * (∑ x ∈ range n, ↑(o (part d x)) + ∑ x ∈ range n, ↑(quad h (o (part d x))) - ↑n * 274877906944) / bot)) = Real.exp (-(top / bot * (∑ x ∈ range n, ↑(o (part d x)) - n • 2 ^ 38) + top / bot * ∑ i ∈ range n, ↑(quad h (o (part d i))))) -/ ring_nf
  --> h✝ : ¬stat top bot n h o d < θ
  --> ⊢ 0 ≤ Real.exp (∑ x ∈ range n, -(top / bot * (↑(o (part d x)) - 2 ^ 38) + top / bot * ↑(quad h (o (part d x)))))
  · positivity

/-- The program's recursive tables, as functions of what they use. -/
structure TT where
  (CN A : ℕ → ℕ → ℕ)
  T : ℕ → (ℕ → ℕ) → ℕ → ℕ → Draw → ℕ → (ℕ → ℕ) → ℕ → ℕ
def TT.OK (T : TT) : Prop :=
  (∀ k a z0 d c, IsTrail k a z0 d c (T.T k a (a 0 + 16512) z0 d c fun i => randint d (2 * i) 10000000000000000)) ∧ ∀ u, IsList u (T.CN u) (T.A u)

namespace Cls
variable (C : Cls) (T : TT) (lam : ℝ)

def attempt (p w0 least : ℕ) (d : Draw) (depth steps : ℕ) : ℕ :=
  let c := cut d 35 0 ((64 - brief depth steps (randint d 0 10000000000000000)) * 32)
  C.trial (T.T C.k (C.at_ p) (C.at_ p 0 + 16512) ((w0 - 1) * §53) d c fun i => randint d (2 * i) 10000000000000000)
    T.CN T.A least d c (brief steps steps (randint d 0 10000000000000000))

def attempt0 (p w0 least : ℕ) (d : Draw) (depth steps : ℕ) : ℕ := if steps = 0 then 0 else C.attempt T p w0 least d depth steps

def out (t : ℕ → ℕ) : ℕ :=
  let t1 := if t 0 = 0 then t 1 else t 0
  let t2 := if t1 = 0 then t 2 else t1
  if t2 % 32 = 0 then §38 + C.b + 4096 else min (C.worth T.CN T.A t2) (§38 + C.b + 4096)

def stratum (ee p : ℕ) (dd : Draw) : ℝ :=
  let w0 := C.pweight ee p C.b
  let n := C.pcount ee p C.b w0
  let h := C.pstake ee p w0 n
  let least := C.pleast ee p C.b w0 n
  let PL (j) := C.pdepth p j * 1024 + C.psteps p h j % 1024
  let top : ℝ := lam * 2 ^ C.unit * ∏ j ∈ range C.k, (gf (16512 + C.at_ p j - C.at_ p (j + 1)) : ℝ)
  let bot : ℝ := w0 * n * 2 ^ (56 * C.k + 61)
  if ¬(0 < w0 ∧ w0 ≤ §11 ∧ 0 < n ∧ C.b + 33554432 ≤ h ∧ h * top ≤ bot) then 1180591620717411303424
  else stat top bot n h (fun d => C.out T fun j => C.attempt0 T p w0 least d (PL j / 1024) (PL j % 1024)) dd

def mc (ee : ℕ) (d : Draw) : ℝ := if C.OK then ∑ p ∈ range (fact C.k), clamp (C.stratum T lam ee p (part d p)) else 1180591620717411303424

variable {C T lam}

lemma out_le (t : ℕ → ℕ) : C.out T t ≤ 2 ^ 38 + C.b + 4096 := by unfold out; extract_lets; /-> t1✝ t2✝ : ℕ  ⊢ (if t2✝ % 32 = 0 then 274877906944 + C.b + 4096 else min (C.worth T.CN T.A t2✝) (274877906944 + C.b + 4096)) ≤ 2 ^ 38 + C.b + 4096 -/ split <;> omega

lemma out_up (H : C.OK) (hT : T.OK) {p least w : ℕ} (K : (C.task p least).OK) (hw : w < 2 ^ 11) (a n : ℕ → ℕ) (s m : ℕ) :
    Up (fun d => -((C.out T fun j => C.attempt0 T p (w + 1) least d (a j) (n j)) - 2 ^ 38))
      (-((w + 1) / 2 ^ 11 * Ex (fun ω => (C.task p least).V (m + 1024) 0 ω ((C.task p least).tg 0)) (1024 + s) ∅)) := by
  refine (Up.big (B := 10 ^ 16) (by simp) (s + 112) fun ν =>
    (Task.ideal_up K m 1024 (Nat.zero_le _) (w := w + 1) hw (env (1024 + s) ν) ((C.task p least).tg 0)).add
      (Up.const (-11 + (2 ^ 38 + 2 ^ 37 + 4096) * bad (1024 + s) ν))).mono (fun d => ?_) ?_
  --> d : Draw
  --> ⊢ … ≤ -(C.task p least).ideal 1024 0 (w + 1) (env (1024 + s) (big (10 ^ 16) (s + 112) d)) ((C.task p least).tg 0) (re (fun x => 2 * x + 1) d) + (-11 + (2 ^ 38 + 2 ^ 37 + 4096) * bad (1024 + s) (big (10 ^ 16) (s + 112) d))
  · have hd : Words d (big (10 ^ 16) (s + 112) d) := fun k hk => by rw [pow_mul]; /-> k : ℕ;  hk : k < 37  ⊢ randint d (2 * k) 10000000000000000 = big (10 ^ 16) (s + 112) d / (10 ^ 16) ^ k % 10 ^ 16 -/ exact big_word (by simp) (by omega) d
    generalize big _ _ d = ν at hd
    --> ν : ℕ;  hd : Words d ν
    --> ⊢ … ≤ -(C.task p least).ideal 1024 0 (w + 1) (env (1024 + s) ν) ((C.task p least).tg 0) (re (fun x => 2 * x + 1) d) + (-11 + (2 ^ 38 + 2 ^ 37 + 4096) * bad (1024 + s) ν)
    have h1 := Task.ideal_le K 1024 0 (w := w + 1) hw (env (1024 + s) ν) ((C.task p least).tg 0) (re (2 * · + 1) d)
    --> h1 : (C.task p least).ideal 1024 0 (w + 1) (env (1024 + s) ν) ((C.task p least).tg 0) (re (fun x => 2 * x + 1) d) ≤ (C.task p least).b + ↑1024 / 3
    have h2 (hg : Good (1024 + s) ν) (j : ℕ) (c) :=      trial_ge (t := C.attempt0 T p (w + 1) least d (a j) (n j)) (depth := brief (a j) (n j) (randint d 0 10000000000000000))
        (n := brief (n j) (n j) (randint d 0 10000000000000000)) H K hd hg hw rfl hT.2 (hT.1 _ _ _ _ _)
        (by rw [attempt0, if_neg fun h => c (if_pos h)]; simp only [attempt, Nat.add_sub_cancel]) c
    --> h2 : Good (1024 + s) ν → ∀ (j : ℕ), C.attempt0 T p (w + 1) least d (a j) (n j) ≠ 0 → (C.task p least).ideal 1024 0 (w + 1) (env (1024 + s) ν) ((C.task p least).tg 0) (re (fun x => 2 * x + 1) d) ≤ ↑(C.worth T.CN T.A (C.attempt0 T p (w + 1) least d (a j) (n j))) - 2 ^ 38 - 11
    generalize Task.ideal _ _ _ _ _ _ _ = I at h1 h2
    --> I : ℝ;  h1 : I ≤ (C.task p least).b + ↑1024 / 3;  h2 : Good (1024 + s) ν → ∀ (j : ℕ), … → I ≤ …
    --> ⊢ -(↑(C.out T fun j => C.attempt0 T p (w + 1) least d (a j) (n j)) - 2 ^ 38) ≤ -I + (-11 + (2 ^ 38 + 2 ^ 37 + 4096) * bad (1024 + s) ν)
    have h3 := K.b
    --> h3 : (C.task p least).b ≤ 2 ^ 37
    simp only [task, Nat.cast_ofNat] at h1 h3
    --> h1 : I ≤ ↑C.b + 1024 / 3;  h3 : ↑C.b ≤ 2 ^ 37
    obtain ⟨b0, hg | b1⟩ := bad_spec (1024 + s) ν
    --> b0 : 0 ≤ bad (1024 + s) ν;  hg : Good (1024 + s) ν
    · suffices I + 2 ^ 38 + 11 ≤ C.out T fun j => C.attempt0 T p (w + 1) least d (a j) (n j) by linarith
      unfold out; extract_lets t1 t2
      --> t1 t2 : ℕ
      --> ⊢ I + 2 ^ 38 + 11 ≤ ↑(if t2 % 32 = 0 then 274877906944 + C.b + 4096 else min (C.worth T.CN T.A t2) (274877906944 + C.b + 4096))
      obtain ⟨j, e⟩ : ∃ j, t2 = C.attempt0 T p (w + 1) least d (a j) (n j) := by
        unfold t2 t1; split_ifs <;> exact ⟨_, rfl⟩
      rw [e]; split_ifs with c <;> push_cast
      --> c : C.attempt0 T p (w + 1) least d (a j) (n j) % 32 = 0
      --> ⊢ I + 2 ^ 38 + 11 ≤ 274877906944 + ↑C.b + 4096
      exacts [by linarith, le_min (by linarith [h2 hg j fun e => c (by rw [e])]) (by linarith)]
    --> b0 : 0 ≤ bad (1024 + s) ν;  b1 : 1 ≤ bad (1024 + s) ν
    · linarith [Nat.cast_nonneg (α := ℝ) (C.out T fun j => C.attempt0 T p (w + 1) least d (a j) (n j))]
  --> ⊢ (avg ((10 ^ 16) ^ (s + 112)) fun ν => -((C.task p least).V (m + 1024) 0 (env (1024 + s) ν) ((C.task p least).tg 0) * ↑(w + 1) / 2 ^ 11) + (-11 + (2 ^ 38 + 2 ^ 37 + 4096) * bad (1024 + s) ν)) ≤ -…
  · rw [← pow_mul, show 16 * (s + 112) = 15 * s + 176 + 592 + (1024 + s) by omega, avg_add, avg_add, avg_smul,
      avg_const (by positivity), ← avg_env (15 * s + 176 + 592), ← neg_mul, ← avg_smul _ (-_)]
    --> ⊢ (avg (10 ^ (15 * s + 176 + 592 + (1024 + s))) fun ν => …) + (-11 + (2 ^ 38 + 2 ^ 37 + 4096) * avg (10 ^ (15 * s + 176 + 592 + (1024 + s))) (bad (1024 + s))) ≤ avg (10 ^ (15 * s + 176 + 592 + (1024 + s))) fun u => -((↑w + 1) / 2 ^ 11) * (C.task p least).V (m + 1024) 0 (env (1024 + s) u) ((C.task p least).tg 0)
    refine add_le_of_le_of_nonpos (avg_mono fun _ _ => le_of_eq (by push_cast; ring)) ?_
    --> ⊢ -11 + (2 ^ 38 + 2 ^ 37 + 4096) * avg (10 ^ (15 * s + 176 + 592 + (1024 + s))) (bad (1024 + s)) ≤ 0
    grw [avg_bad]; /-> ⊢ -11 + (2 ^ 38 + 2 ^ 37 + 4096) * (37 * (3 / 7) ^ 33) ≤ 0 -/ norm_num

lemma stratum_bet (S : Static) (H : C.OK) (L : C.Local) (hT : T.OK) (l0 : 0 ≤ lam) (ee p : ℕ) :
    Bet (2 ^ 70) (C.stratum T lam ee p) (Conv (fun n ω => lam * ONE / 2 ^ 128 * 2 ^ C.unit *
      W (fun ω => C.poly ω) n (pl C.k p fun i => site (C.sk i)) ω (site (C.sk (p % C.k)))) · ∅) := by
  unfold stratum; extract_lets w0 n h least PL top bot
  --> w0 n h least : ℕ;  PL : ℕ → ℕ;  top bot : ℝ
  --> ⊢ Bet (2 ^ 70) (fun dd => if ¬(0 < w0 ∧ w0 ≤ 2048 ∧ 0 < n ∧ C.b + 33554432 ≤ h ∧ ↑h * top ≤ bot) then 1180591620717411303424 else stat top bot n h (fun d => C.out T fun j => C.attempt0 T p w0 least d (PL j / 1024) (PL j % 1024)) dd) …
  split_ifs with c
  swap; rintro ⟨_, h⟩; /-> c : ¬(0 < w0 ∧ w0 ≤ 2048 ∧ 0 < n ∧ C.b + 33554432 ≤ h✝ ∧ ↑h✝ * top ≤ bot);  w✝ : Draw;  h : (fun dd => 1180591620717411303424) w✝ < 2 ^ 70  ⊢ ∀ ε > 0, ∃ δ, Rate (fun x => …) δ ∧ Up (fun d => gain (2 ^ 70) ((fun dd => 1180591620717411303424) d)) (Real.exp (ε - δ)) -/ norm_num at h
  --> c : 0 < w0 ∧ w0 ≤ 2048 ∧ 0 < n ∧ C.b + 33554432 ≤ h ∧ ↑h * top ≤ bot  ⊢ Bet (2 ^ 70) (fun dd => …) …
  obtain ⟨c1, c2, c3, c6, c7⟩ := c
  --> c1 : 0 < w0;  c2 : w0 ≤ 2048;  c3 : 0 < n;  c6 : C.b + 33554432 ≤ h;  c7 : ↑h * top ≤ bot
  have K := task_ok S H L p least
  --> K : (C.task p least).OK
  have t0 : 0 ≤ top := by positivity
  let V (n ω) := (C.task p least).V n 0 ω ((C.task p least).tg 0)
  let A : ℝ := top / 2 ^ (56 * C.k + 72)
  have A0 : 0 ≤ A := by positivity
  have eq (n ω) : lam * ONE / 2 ^ 128 * 2 ^ C.unit *
      W (fun ω => C.poly ω) n (pl C.k p fun i => site (C.sk i)) ω (site (C.sk (p % C.k))) = A * V n ω := by
    have e1 : (C.task p least).tl 0 = pl C.k p fun i => site (C.sk i) := by
      simp +contextual [pl_eq, Task.tl, task, List.range_eq_range', at_]
    have e2 (j) : idx (site (C.at_ p j) - site (C.at_ p (j + 1))) = 16512 + C.at_ p j - C.at_ p (j + 1) := by
      clear * -; simp only [idx, cd, site, dc, Prod.mk_sub_mk]; /-> ⊢ (16512 + (256 * (↑(C.at_ p j) / 256 - 32 - (↑(C.at_ p (j + 1)) / 256 - 32)) + (↑(C.at_ p j) % 256 - 32 - (↑(C.at_ p (j + 1)) % 256 - 32)))).toNat = 16512 + C.at_ p j - C.at_ p (j + 1) -/ omega
    have e3 : A = lam * ONE / 2 ^ 72 * 2 ^ C.unit * (C.task p least).Cn 0 := by
      simp only [A, top, Task.Cn, task, e2, ← range_eq_Ico, prod_div_distrib, prod_const, card_range, pow_add, pow_mul, ONE]
      --> ⊢ (lam * 2 ^ C.unit * ∏ j ∈ range C.k, ↑(gf (16512 + C.at_ p j - C.at_ p (j + 1)))) / ((2 ^ 56) ^ C.k * 2 ^ 72) = lam * 44136890000000000 / 2 ^ 72 * 2 ^ C.unit * ((∏ j ∈ range C.k, ↑(gf (16512 + C.at_ p j - C.at_ p (j + 1)))) / (2 ^ 56) ^ C.k / 44136890000000000)
      field_simp
    have := Task.Cn_pos K 0
    --> this : 0 < (C.task p least).Cn 0
    simp only [V, Task.V, sub_self, Gb_zero S, e1, e3]
    --> ⊢ … = lam * ONE / 2 ^ 72 * 2 ^ C.unit * (C.task p least).Cn 0 * (W (C.task p least).f n (pl C.k p fun i => site (C.sk i)) ω ((C.task p least).tg 0) / (C.task p least).Cn 0 / 2 ^ 56)
    rw [show (C.task p least).tg 0 = site (C.sk (p % C.k)) by simp [task, at_, H.1, perm_zero]]
    --> ⊢ … = … * (W (C.task p least).f n (pl C.k p fun i => site (C.sk i)) ω (site (C.sk (p % C.k))) / (C.task p least).Cn 0 / 2 ^ 56)
    field_simp; /-> ⊢ lam * ONE * … = lam * ONE * … -/ rfl
  simp only [eq]
  --> ⊢ Bet (2 ^ 70) … fun x => Conv (fun n ω => A * V n ω) x ∅
  have hB (n ω) : |A * V n ω| ≤ A * C.b := by
    rw [abs_mul, abs_of_nonneg A0]; gcongr; /-> ⊢ |V n ω| ≤ ↑C.b -/ exact Task.V_le K _ (Nat.zero_le _) ..
  let F (i : ℕ × ℕ) := Ex (fun ω => A * V (1024 + i.2) ω) (1024 + i.1) ∅
  intro _ ε hε
  --> a✝ : ∃ d, (fun dd => stat top bot n h (fun d => C.out T fun j => C.attempt0 T p w0 least d (PL j / 1024) (PL j % 1024)) dd) d < 2 ^ 70
  --> ε : ℝ;  hε : ε > 0
  --> ⊢ ∃ δ, Rate (fun x => Conv (fun n ω => A * V n ω) x ∅) δ ∧ Up (fun d => gain (2 ^ 70) (… d)) (Real.exp (ε - δ))
  refine ⟨⨆ i, F i, rate_conv hB fun s m => le_ciSup (f := F)
    ⟨_, Set.forall_mem_range.2 fun i => le_of_abs_le (Ex_abs (hB _) ..)⟩ (s, m), ?_⟩
  --> ⊢ Up … (Real.exp (ε - ⨆ i, F i))
  obtain ⟨i, hi⟩ := exists_lt_of_lt_ciSup (sub_lt_self (⨆ i, F i) hε)
  --> i : ℕ × ℕ;  hi : (⨆ i, F i) - ε < F i
  have u := out_up H hT K (w := w0 - 1) (by omega) (PL · / 1024) (PL · % 1024) i.1 i.2
  --> u : Up (fun d => -(↑(C.out T fun j => C.attempt0 T p (w0 - 1 + 1) least d (PL j / 1024) (PL j % 1024)) - 2 ^ 38)) (-((↑(w0 - 1) + 1) / 2 ^ 11 * Ex (fun ω => (C.task p least).V (i.2 + 1024) 0 ω ((C.task p least).tg 0)) (1024 + i.1) ∅))
  rw [← Nat.cast_add_one, Nat.sub_add_cancel c1] at u
  --> u : Up (fun d => -(↑(C.out T fun j => C.attempt0 T p w0 least d (PL j / 1024) (PL j % 1024)) - 2 ^ 38)) (-(↑w0 / 2 ^ 11 * …))
  refine (stat_up t0 (by positivity) c7 (fun d => by grw [out_le]; omega) u _).le
    (Real.exp_le_exp.2 (Eq.trans_le (b := -F i) ?_ (by linarith)))
  --> ⊢ ↑n * (top / bot * -(↑w0 / 2 ^ 11 * Ex (fun ω => (C.task p least).V (i.2 + 1024) 0 ω ((C.task p least).tg 0)) (1024 + i.1) ∅)) = -F i
  simp only [F, Ex_mul, A, V, bot, add_comm i.2, pow_add]; /-> ⊢ ↑n * (top / (↑w0 * ↑n * (2 ^ (56 * C.k) * 2 ^ 61)) * -(↑w0 / 2 ^ 11 * Ex (fun ω => (C.task p least).V (1024 + i.2) 0 ω ((C.task p least).tg 0)) (1024 + i.1) ∅)) = -(top / (2 ^ (56 * C.k) * 2 ^ 72) * Ex (fun ω => (C.task p least).V (1024 + i.2) 0 ω ((C.task p least).tg 0)) (1024 + i.1) ∅) -/ field_simp

lemma fact_eq (k : ℕ) : fact k = k.factorial := by induction k <;> rw [fact] <;> simp [Nat.factorial, *]
lemma fact_le (H : C.OK) : (fact C.k : ℝ) ≤ 40320 := by rw [fact_eq]; /-> ⊢ ↑C.k.factorial ≤ 40320 -/ exact_mod_cast Nat.factorial_le H.2.1.le

lemma mc_mem (ee : ℕ) (d : Draw) : -2 ^ 46 ≤ C.mc T lam ee d ∧ C.mc T lam ee d ≤ 2 ^ 86 := by
  unfold mc; split_ifs with H
  --> H : C.OK
  --> ⊢ -2 ^ 46 ≤ ∑ p ∈ range (fact C.k), clamp (C.stratum T lam ee p (part d p)) ∧ ∑ p ∈ range (fact C.k), clamp (C.stratum T lam ee p (part d p)) ≤ 2 ^ 86
  · have := fact_le H
    --> this : ↑(fact C.k) ≤ 40320
    constructor
    --> ⊢ -2 ^ 46 ≤ ∑ p ∈ range (fact C.k), clamp (C.stratum T lam ee p (part d p))
    · grw [← sum_le_sum fun p _ => (clamp_mem _).1]; simp; /-> ⊢ ↑(fact C.k) * 2 ^ 30 ≤ 2 ^ 46 -/ linarith
    --> ⊢ ∑ p ∈ range (fact C.k), clamp (C.stratum T lam ee p (part d p)) ≤ 2 ^ 86
    · grw [sum_le_sum fun p _ => (clamp_mem _).2]; simp; /-> ⊢ ↑(fact C.k) * 2 ^ 70 ≤ 2 ^ 86 -/ linarith
  --> H : ¬C.OK  ⊢ -2 ^ 46 ≤ 1180591620717411303424 ∧ 1180591620717411303424 ≤ 2 ^ 86
  · norm_num

theorem mc_bet (S : Static) (L : C.Local) (hT : T.OK) (l0 : 0 ≤ lam) (ee : ℕ) :
    Bet (2 ^ 69) (C.mc T lam ee) (Tot (fun ω => lam * ONE / 2 ^ 128 * C.term ω) · ∅) := by
  unfold mc; split_ifs with H
  swap; rintro ⟨_, h⟩; /-> H : ¬C.OK;  w✝ : Draw;  h : (fun d => 1180591620717411303424) w✝ < 2 ^ 69  ⊢ ∀ ε > 0, ∃ δ, Rate (fun x => …) δ ∧ Up (fun d => gain (2 ^ 69) ((fun d => 1180591620717411303424) d)) (Real.exp (ε - δ)) -/ norm_num at h
  --> H : C.OK  ⊢ Bet (2 ^ 69) (fun d => ∑ p ∈ range (fact C.k), clamp (C.stratum T lam ee p (part d p))) …
  have hs := H.2.2.2.2.2.2.1
  --> hs : ∀ i < C.k, C.sk i < 16384 ∧ C.sk i % 256 < 64 ∧ ∀ j < i, C.sk j ≠ C.sk i
  have := Bet.sum (n := fact C.k) (θ' := 2 ^ 69) (fun p _ => (stratum_bet S H L hT l0 ee p).clamp) (L := 2 ^ 30) (by simp)
    (fun _ _ => (clamp_mem _).1) (by linarith [fact_le H])
  --> this : Bet (2 ^ 69) (fun d => ∑ i ∈ range (fact C.k), clamp (C.stratum T lam ee i (part d i))) fun t => ∑ i ∈ range (fact C.k), Conv (fun n ω => lam * ONE / 2 ^ 128 * 2 ^ C.unit * W (fun ω => ↑(C.poly ω)) n (pl C.k i fun i => site (C.sk i)) ω (site (C.sk (i % C.k)))) t ∅
  refine (congrArg (Bet _ _) (funext fun n => ?_)).mp this
  --> n : ℕ
  --> ⊢ ∑ i ∈ range (fact C.k), Conv (fun n ω => lam * ONE / 2 ^ 128 * 2 ^ C.unit * W (fun ω => ↑(C.poly ω)) n (pl C.k i fun i => site (C.sk i)) ω (site (C.sk (i % C.k)))) n ∅ = Tot … n ∅
  have := Tot_perm (fun ω => C.poly ω) (a := fun i => site (C.sk i)) H.1 (fun i hi j hj e => by
    --> i : ℕ;  hi : i < C.k;  j : ℕ;  hj : j < C.k
    --> e : (fun i => site (C.sk i)) i = (fun i => site (C.sk i)) j  ⊢ i = j
    have := (hs i hi).2.2 j; have := (hs j hj).2.2 i
    --> this✝ : j < i → C.sk j ≠ C.sk i;  this : i < j → C.sk i ≠ C.sk j
    simp [site, dc] at e; omega) n
  --> this : Tot (fun ω => (∏ i ∈ range C.k, oc ω (site (C.sk i))) * ↑(C.poly ω)) n ∅ = ∑ p ∈ range C.k.factorial, Conv (fun n ω => W (fun ω => ↑(C.poly ω)) n (pl C.k p fun i => site (C.sk i)) ω (site (C.sk (p % C.k)))) n ∅
  simp only [Conv, Tot, Ex_mul, ← mul_sum, fact_eq] at this ⊢
  --> this : ∑ t ∈ range n, Ex … t ∅ = ∑ p ∈ range C.k.factorial, ∑ x ∈ range n, Ex (fun ω => W (fun ω => ↑(C.poly ω)) (n - x) (pl C.k p fun i => site (C.sk i)) ω (site (C.sk (p % C.k)))) x ∅
  --> ⊢ lam * ONE / 2 ^ 128 * 2 ^ C.unit * ∑ i ∈ range C.k.factorial, ∑ i_1 ∈ range n, Ex (fun ω => W (fun ω => ↑(C.poly ω)) (n - i_1) (pl C.k i fun i => site (C.sk i)) ω (site (C.sk (i % C.k)))) i_1 ∅ = lam * ONE / 2 ^ 128 * ∑ i ∈ range n, Ex (fun ω => ↑(C.term ω)) i ∅
  rw [← this, mul_assoc, mul_sum]
  --> ⊢ lam * ONE / 2 ^ 128 * ∑ i ∈ range n, 2 ^ C.unit * Ex (fun ω => (∏ i ∈ range C.k, oc ω (site (C.sk i))) * ↑(C.poly ω)) i ∅ = …
  simp only [← Ex_mul, term, fun ω => prod_congr rfl fun i hi => xs_site ω (hs i (mem_range.1 hi)).2.1]
  --> ⊢ lam * ONE / 2 ^ 128 * ∑ x ∈ range n, Ex (fun ω => 2 ^ C.unit * (… * ↑(C.poly ω))) x ∅ = lam * ONE / 2 ^ 128 * ∑ x ∈ range n, Ex (fun ω => ↑(2 ^ C.unit * ((∏ i ∈ range C.k, ↑(seenAt ω (site (C.sk i)))) * C.poly ω))) x ∅
  congr! 4; push_cast [seenAt, oc]; /-> a✝ : x✝¹ ∈ range n;  x✝ : Env  ⊢ 2 ^ C.unit * ((∏ i ∈ range C.k, if site (C.sk i) ∈ x✝ then 1 else 0) * ↑(C.poly x✝)) = 2 ^ C.unit * ((∏ x ∈ range C.k, if site (C.sk x) ∈ x✝ then 1 else 0) * ↑(C.poly x✝)) -/ ring
end Cls

end
end ERW
/-! The effort spent on a batch may depend on the earlier batches. -/
namespace ERW
noncomputable section
open Finset Chance Numerics
set_option maxHeartbeats 200000

/-- Draws are related if some measurable number is the same for both. -/
def Meas (r : Draw → Draw → Prop) : Prop := ∃ n : Draw → ℕ, Measurable n ∧ ∀ a b, n a = n b → r a b
abbrev Simple {α} (f : Draw → α) : Prop := Meas fun a b => f a = f b

lemma Meas.mono {r s : Draw → Draw → Prop} (h : Meas r) (l : ∀ a b, r a b → s a b) : Meas s :=
  h.imp fun _ => .imp_right fun h a b e => l a b (h a b e)
lemma Meas.part {r : Draw → Draw → Prop} (i : ℕ) : Meas r → Meas fun a b => r (part a i) (part b i) :=
  fun ⟨_, m, h⟩ => ⟨_, m.comp (law_part i).1, fun _ _ => h _ _⟩
lemma Meas.all {r : ℕ → Draw → Draw → Prop} (N : ℕ) (h : ∀ i, Meas (r i)) : Meas fun a b => ∀ i < N, r i a b := by
  choose n m h using h
  --> n : ℕ → Draw → ℕ;  m : ∀ (i : ℕ), Measurable (n i)
  --> h : ∀ (i : ℕ) (a b : Draw), n i a = n i b → r i a b
  exact ⟨_, (measurable_of_countable Encodable.encode).comp (measurable_pi_lambda (fun d (i : Fin N) => n i d) fun i => m i),
    fun a b e i hi => h i a b (congrFun (Encodable.encode_injective e) ⟨i, hi⟩)⟩
lemma simple_sum {α} [AddCommMonoid α] {f : ℕ → Draw → α} (n : ℕ) (h : ∀ i, Simple (f i)) : Simple fun d => ∑ i ∈ range n, f i (part d i) :=
  (Meas.all n fun i => (h i).part i).mono fun _ _ h => sum_congr rfl fun i hi => h i (mem_range.1 hi)

def Same (a b : Draw) : Prop := ∀ j < 4096, ∀ n < §64, randint a j n = randint b j n
lemma meas_same : Meas Same := .all _ fun j => .all _ fun n => ⟨_, measurable_randint j n, fun _ _ => id⟩

lemma Same.cut {a b : Draw} (h : Same a b) (f k s : ℕ) (l : f + k < 99) : cut a f k s = cut b f k s := by
  induction f generalizing k s with
  --> l : 0 + k < 99  ⊢ Numerics.cut a 0 k s = Numerics.cut b 0 k s
  | zero => rw [cut.eq_def a, cut.eq_def b, h _ (by omega) _ (by omega)]; simp -zeta only [if_true]
  --> ih : ∀ (k s : ℕ), f + k < 99 → Numerics.cut a f k s = Numerics.cut b f k s;  l : f + 1 + k < 99
  --> ⊢ Numerics.cut a (f + 1) k s = Numerics.cut b (f + 1) k s
  | succ f ih => rw [cut.eq_def a, cut.eq_def b, h _ (by omega) _ (by omega), Nat.add_sub_cancel,
      show Numerics.cut a f (k + 1) = _ from funext fun s => ih _ s (by omega)]

lemma Same.attempt {a b : Draw} (h : Same a b) (C : Cls) {T : TT} (hT : T.OK) (p w l depth n : ℕ) :
    C.attempt T p w l a depth n = C.attempt T p w l b depth n := by
  simp only [Cls.attempt, h.cut 35 0 _ (by simp), h 0 (by omega) 10000000000000000 (by omega)]
  generalize Numerics.cut b _ _ _ = c, brief n _ _ = n
  --> c : ℕ
  --> ⊢ C.trial (T.T C.k (C.at_ p) (C.at_ p 0 + 16512) ((w - 1) * 9007199254740992) a c fun i => randint a (2 * i) 10000000000000000) T.CN T.A l a c n = C.trial (T.T C.k (C.at_ p) (C.at_ p 0 + 16512) ((w - 1) * 9007199254740992) b c fun i => randint b (2 * i) 10000000000000000) T.CN T.A l b c n
  have A := hT.1 C.k (C.at_ p) ((w - 1) * §53) a c
  --> A : IsTrail C.k (C.at_ p) ((w - 1) * 9007199254740992) a c (T.T C.k (C.at_ p) (C.at_ p 0 + 16512) ((w - 1) * 9007199254740992) a c fun i => randint a (2 * i) 10000000000000000)
  have B := hT.1 C.k (C.at_ p) ((w - 1) * §53) b c
  --> B : IsTrail C.k (C.at_ p) ((w - 1) * 9007199254740992) b c (T.T C.k (C.at_ p) (C.at_ p 0 + 16512) ((w - 1) * 9007199254740992) b c fun i => randint b (2 * i) 10000000000000000)
  generalize T.T _ _ _ _ a _ _ = X, T.T _ _ _ _ b _ _ = Y at *
  --> X Y : ℕ → ℕ;  A : IsTrail C.k (C.at_ p) ((w - 1) * 9007199254740992) a c X
  --> B : IsTrail C.k (C.at_ p) ((w - 1) * 9007199254740992) b c Y
  --> ⊢ C.trial X T.CN T.A l a c n = C.trial Y T.CN T.A l b c n
  simp -zeta only [Cls.trial.eq_1]
  by_cases g : 1024 ≤ c + n
  --> g : 1024 ≤ c + n  ⊢ (long)
  · simp only [g, true_or, or_true, if_true]
  --> g : ¬1024 ≤ c + n  ⊢ (long)
  have e (i) (hi : i < 1024) : X i = Y i := by
    induction i using Nat.strong_induction_on with | _ i ih
    --> ih : ∀ m < i, m < 1024 → X m = Y m
    rw [A, B, show upto X i = upto Y i from funext fun j => ite_congr rfl (fun h => ih j h (by omega)) fun _ => rfl]
    simp -zeta only [choice.eq_1]; rw [h, h] <;> omega
  have r (f) (hf : f < 1024) : C.readout X f = C.readout Y f := by
    simp only [Cls.readout, e f hf]
    --> ⊢ ∑ x ∈ range ((f - 1) / 2), (C.mask (ps (Y f)) (X (2 * x + 1)) + C.mask (ps (Y f)) (X (2 * x + 2))) + C.mask (ps (Y f)) (X ((f - 1) % 2 * (f - 1))) + C.flips - ((f - 1) / 2 * 2 + 1) * 9007199254740992 = ∑ x ∈ range ((f - 1) / 2), (C.mask (ps (Y f)) (Y (2 * x + 1)) + C.mask (ps (Y f)) (Y (2 * x + 2))) + C.mask (ps (Y f)) (Y ((f - 1) % 2 * (f - 1))) + C.flips - ((f - 1) / 2 * 2 + 1) * 9007199254740992
    rw [e _ (by rcases (f - 1).mod_two_eq_zero_or_one with h | h <;> rw [h] <;> omega), sum_congr rfl fun j hj => ?_]
    --> j : ℕ;  hj : j ∈ range ((f - 1) / 2)
    --> ⊢ C.mask (ps (Y f)) (X (2 * j + 1)) + C.mask (ps (Y f)) (X (2 * j + 2)) = C.mask (ps (Y f)) (Y (2 * j + 1)) + C.mask (ps (Y f)) (Y (2 * j + 2))
    rw [mem_range] at hj; /-> hj : j < (f - 1) / 2 -/ rw [e, e] <;> omega
  have v (z) : pv z < 1024 := Nat.mod_lt _ (by simp)
  have u (z w x) := h (2 * (pv z - c) + 3) (by have := v z; omega) (LV (hi l w) - x)
    (tsub_lt_of_lt ((by decide +kernel : ∀ i < 32, LV i < §64) _ (Nat.mod_lt _ (by simp))))
  --> u : ∀ (z w x : ℕ), randint a (2 * (pv z - c) + 3) (LV (hi l w) - x) = randint b (2 * (pv z - c) + 3) (LV (hi l w) - x)
  --> ⊢ (long)
  simp only [e _ (not_le.1 g), r _ (v _), e _ (v _), level.eq_1, u]

lemma simple_mc (C : Cls) {T : TT} (hT : T.OK) (lam : ℝ) (e : ℕ) : Simple (C.mc T lam e) := by
  refine (simple_sum (f := fun p d => clamp (C.stratum T lam e p d)) _ fun p => ?_).mono fun a b h => if_congr .rfl h rfl
  --> p : ℕ  ⊢ Simple fun d => clamp (C.stratum T lam e p d)
  have key {c} [Decidable c] {x top bot n h} {o : Draw → ℕ} (s : ∀ a b, Same a b → o a = o b) :
      Simple fun d => clamp (if c then x else stat top bot n h o d) :=
    (simple_sum (f := fun _ d => o d + quad h (o d)) n fun _ => meas_same.mono fun a b e => by simp only [s a b e]).mono
      fun a b e => by simp only [stat, e]
  simp only [Cls.stratum]
  exact key fun a b h => by simp only [Cls.attempt0, h.attempt C hT]

open MeasureTheory in
lemma Up.adapt {k N : ℕ} {f : Draw → ℝ} {g : ℕ → Draw → ℝ} {e : Draw → ℕ} {a b : ℝ} (he : Simple e) (hN : ∀ d, e d < N)
    (dep : ∀ a b, (∀ j < k, Chance.part a j = Chance.part b j) → f a = f b ∧ e a = e b)
    (hf : Up f a) (hg : ∀ i < N, Up (g i) b) (f0 : ∀ d, 0 ≤ f d) (g0 : ∀ i d, 0 ≤ g i d) (b0 : 0 ≤ b) :
    Up (fun d => f d * g (e d) (Chance.part d k)) (a * b) := by
  obtain ⟨F, I, l, s⟩ := hf
  --> F : Draw → ℝ;  I : Integrable F law;  l : ∀ (d : Draw), f d ≤ F d;  s : ∫ (d : Draw), F d ∂law ≤ a
  obtain ⟨n, m, h⟩ := he
  --> n : Draw → ℕ;  m : Measurable n;  h : ∀ (a b : Draw), n a = n b → (fun a b => e a = e b) a b
  obtain ⟨q, hq⟩ := (Function.factorsThrough_iff e).1 fun a b => h a b
  --> q : ℕ → ℕ;  hq : e = q ∘ n
  have J (i : ℕ) := I.indicator ((hq ▸ (measurable_of_countable q).comp m : Measurable e) (measurableSet_singleton i))
  --> J : ∀ (i : ℕ), Integrable ((e ⁻¹' {i}).indicator F) law
  let R : Key → Key := Prod.map (List.modifyHead fun i => if i < k then i else i + 1) id
  refine (Up.sum (s := range N) fun i hi => Up.mul (R := R) (S := Prod.map (k :: ·) id)
    (by rintro ⟨_ | _, _⟩ ⟨_ | _, _⟩ <;> simp [R]; grind) (by rintro ⟨_, _⟩ ⟨_, _⟩; /-> i : ℕ;  hi : i ∈ range N;  fst✝¹ fst✝ : List ℕ  ⊢ Prod.map (fun x => k :: x) id (fst✝¹, snd✝¹) = Prod.map (fun x => k :: x) id (fst✝, snd✝) → (fst✝¹, snd✝¹) = (fst✝, snd✝) -/ simp)
    (by rintro ⟨_ | _, _⟩ ⟨_, _⟩ <;> simp [R]; grind) ⟨_, J i, fun _ => le_rfl, le_rfl⟩ (hg i (mem_range.1 hi))
    (Set.indicator_nonneg fun d _ => (f0 d).trans (l d)) (g0 i)).mono (fun d => ?_) ?_
  --> d : Draw
  --> ⊢ f d * g (e d) (Chance.part d k) ≤ ∑ i ∈ range N, (e ⁻¹' {i}).indicator F (d ∘ R) * g i (d ∘ Prod.map (fun x => k :: x) id)
  · obtain ⟨x, y⟩ := dep d (d ∘ R) fun j hj => by funext; /-> j : ℕ;  hj : j < k;  x✝ : List ℕ × ℕ  ⊢ Chance.part d j x✝ = Chance.part (d ∘ R) j x✝ -/ simp [R, Chance.part, hj]
    --> x : f d = f (d ∘ R);  y : e d = e (d ∘ R)
    simp [Set.indicator, hN, x, y]
    --> ⊢ f (d ∘ R) * g (e (d ∘ R)) (Chance.part d k) ≤ F (d ∘ R) * g (e (d ∘ R)) (d ∘ Prod.map (fun x => k :: x) id)
    exact mul_le_mul_of_nonneg_right (l _) (g0 ..)
  --> ⊢ ∑ i ∈ range N, (∫ (d : Draw), (e ⁻¹' {i}).indicator F d ∂law) * b ≤ a * b
  · rw [← sum_mul, ← integral_finsetSum _ fun i _ => J i]; gcongr; /-> ⊢ ∫ (a : Draw), ∑ i ∈ range N, (e ⁻¹' {i}).indicator F a ∂law ≤ a -/ simpa [Set.indicator, hN]

lemma Bet.family {θ ε : ℝ} {Z : ℕ → Draw → ℝ} {a : ℕ → ℝ} (h : ∀ e, Bet θ (Z e) a) (x : ∃ e d, Z e d < θ) (hε : 0 < ε) (N : ℕ) :
    ∃ δ, Rate a δ ∧ ∀ e < N, Up (fun d => gain θ (Z e d)) (Real.exp (ε - δ)) := by
  induction N with
  --> ⊢ ∃ δ, Rate a δ ∧ ∀ e < 0, Up (fun d => gain θ (Z e d)) (Real.exp (ε - δ))
  | zero => exact (h _ x.choose_spec ε hε).imp fun _ => .imp_right (by simp)
  | succ N ih =>
    --> ih : ∃ δ, Rate a δ ∧ ∀ e < N, Up (fun d => gain θ (Z e d)) (Real.exp (ε - δ))
    --> ⊢ ∃ δ, Rate a δ ∧ ∀ e < N + 1, Up (fun d => gain θ (Z e d)) (Real.exp (ε - δ))
    obtain ⟨δ, r, u⟩ := ih
    --> δ : ℝ;  r : Rate a δ;  u : ∀ e < N, Up (fun d => gain θ (Z e d)) (Real.exp (ε - δ))
    simp only [Nat.forall_lt_succ_right]
    --> ⊢ ∃ δ, Rate a δ ∧ (∀ m < N, Up (fun d => gain θ (Z m d)) (Real.exp (ε - δ))) ∧ Up (fun d => gain θ (Z N d)) (Real.exp (ε - δ))
    by_cases c : ∃ d, Z N d < θ
    swap; /-> c : ¬∃ d, Z N d < θ -/ exact ⟨δ, r, u, (Up.const 0).mono (fun d => (if_neg (not_exists.1 c d)).le) (Real.exp_nonneg _)⟩
    --> c : ∃ d, Z N d < θ
    obtain ⟨γ, s, v⟩ := h N c ε hε
    --> γ : ℝ;  s : Rate a γ;  v : Up (fun d => gain θ (Z N d)) (Real.exp (ε - γ))
    rcases le_total δ γ with l | l
    --> l : δ ≤ γ
    exacts [⟨δ, r, u, v.le (by gcongr)⟩, ⟨γ, s, fun e he => (u e he).le (by gcongr), v⟩]

def run (E : ℕ → ℝ → ℕ) (Z : ℕ → ℕ → Draw → ℝ) (d : Draw) : ℕ → ℝ
  | 0 => 0
  | k + 1 => run E Z d k + Z k (E k (run E Z d k) % 256) (part d k)

variable {E : ℕ → ℝ → ℕ} {Z Y : ℕ → ℕ → Draw → ℝ}

lemma run_eq (d : Draw) (n : ℕ) : run E Z d n = ∑ k ∈ range n, Z k (E k (run E Z d k) % 256) (part d k) :=
  (sum_range_induction _ _ rfl n fun _ _ => rfl).symm

lemma run_congr {a b : Draw} {n : ℕ} (h : ∀ k < n, ∀ e, Z k e (part a k) = Y k e (part b k)) : run E Z a n = run E Y b n := by
  induction n with
  --> h : ∀ k < 0, ∀ (e : ℕ), Z k e (part a k) = Y k e (part b k)  ⊢ run E Z a 0 = run E Y b 0
  | zero => rfl
  --> ih : (∀ k < n, ∀ (e : ℕ), Z k e (part a k) = Y k e (part b k)) → run E Z a n = run E Y b n
  --> h : ∀ k < n + 1, ∀ (e : ℕ), Z k e (part a k) = Y k e (part b k)
  --> ⊢ run E Z a (n + 1) = run E Y b (n + 1)
  | succ n ih => rw [run, run, h n (by omega), ih fun k _ => h k (by omega)]

lemma run_le {L : ℝ} {n k : ℕ} (h0 : 0 ≤ L) (h : ∀ k e d, -L ≤ Z k e d) (d : Draw) (hk : k < n) :
    Z k (E k (run E Z d k) % 256) (part d k) ≤ run E Z d n + n * L := by
  rw [run_eq d n]; /-> ⊢ Z k (E k (run E Z d k) % 256) (part d k) ≤ ∑ k ∈ range n, Z k (E k (run E Z d k) % 256) (part d k) + ↑n * L -/ exact term_le (f := fun k => Z k (E k (run E Z d k) % 256) (part d k)) h0 (fun _ => h ..) hk

lemma simple_run (m : ∀ k e, Simple (Z k e)) (k : ℕ) : Simple (run E Z · k) :=
  (Meas.all k fun j => .all 256 fun e => (m j e).part j).mono fun a b e => by
    --> ⊢ (fun x => run E Z x k) a = (fun x => run E Z x k) b
    beta_reduce
    --> ⊢ run E Z a k = run E Z b k
    induction k with
    --> e : ∀ i < 0, ∀ i_1 < 256, Z i i_1 (part a i) = Z i i_1 (part b i)  ⊢ run E Z a 0 = run E Z b 0
    | zero => rfl
    --> ih : (∀ i < k, ∀ i_1 < 256, Z i i_1 (part a i) = Z i i_1 (part b i)) → run E Z a k = run E Z b k
    --> e : ∀ i < k + 1, ∀ i_1 < 256, Z i i_1 (part a i) = Z i i_1 (part b i)
    --> ⊢ run E Z a (k + 1) = run E Z b (k + 1)
    | succ k ih => rw [run, run, ih fun j _ => e j (by omega), e] <;> omega

theorem bet_run {n : ℕ} {θ θ' L : ℝ} {a : ℕ → ℕ → ℝ} (h : ∀ k < n, ∀ e, Bet θ (Z k e) (a k)) (m : ∀ k e, Simple (Z k e)) (h0 : 0 ≤ L)
    (hL : ∀ k e d, -L ≤ Z k e d) (hθ : θ' + n * L ≤ θ) : Bet θ' (run E Z · n) fun t => ∑ k ∈ range n, a k t := by
  have lt (d) (hd : run E Z d n < θ') (k) (hk : k < n) : _ < θ := (run_le (E := E) h0 hL d hk).trans_lt (by linarith)
  --> lt : ∀ (d : Draw), run E Z d n < θ' → ∀ k < n, Z k (E k (run E Z d k) % 256) (part d k) < θ
  rintro ⟨d, hd⟩ ε hε
  --> d : Draw;  hd : (fun x => run E Z x n) d < θ';  ε : ℝ;  hε : ε > 0
  --> ⊢ ∃ δ, Rate (fun t => ∑ k ∈ range n, a k t) δ ∧ Up (fun d => gain θ' ((fun x => run E Z x n) d)) (Real.exp (ε - δ))
  choose! δ r u using fun k hk => Bet.family (ε := ε / (n + 1)) (h k hk) ⟨_, _, lt d hd k hk⟩ (by positivity) 256
  --> δ : ℕ → ℝ;  r : ∀ k < n, Rate (a k) (δ k)
  --> u : ∀ k < n, ∀ e < 256, Up (fun d => gain θ (Z k e d)) (Real.exp (ε / (↑n + 1) - δ k))
  choose! C r using r
  --> C : ℕ → ℝ;  r : ∀ k < n, ∀ (n : ℕ), a k n ≤ ↑n * δ k + C k
  have U (k) (hk : k ≤ n) : Up (fun d => ∏ j ∈ range k, gain θ (Z j (E j (run E Z d j) % 256) (part d j)))
      (∏ j ∈ range k, Real.exp (ε / (n + 1) - δ j)) := by
    induction k with
    --> hk : 0 ≤ n  ⊢ Up (fun d => ∏ j ∈ range 0, …) (∏ j ∈ range 0, Real.exp (ε / (↑n + 1) - δ j))
    | zero => exact .const _
    | succ k ih =>
      --> ih : k ≤ n → Up (fun d => ∏ j ∈ range k, gain θ (Z j (E j (run E Z d j) % 256) (part d j))) (∏ j ∈ range k, Real.exp (ε / (↑n + 1) - δ j))
      --> hk : k + 1 ≤ n
      --> ⊢ Up (fun d => ∏ j ∈ range (k + 1), …) (∏ j ∈ range (k + 1), Real.exp (ε / (↑n + 1) - δ j))
      simp only [prod_range_succ]
      --> ⊢ Up (fun d => (∏ j ∈ range k, …) * gain θ (Z k (E k (run E Z d k) % 256) (part d k))) ((∏ j ∈ range k, Real.exp (ε / (↑n + 1) - δ j)) * Real.exp (ε / (↑n + 1) - δ k))
      refine Up.adapt (e := fun d => E k (run E Z d k) % 256) ((simple_run m k).mono fun _ _ => congrArg (E k · % 256))
        (by omega) (fun a b e => ?_) (ih (by omega)) (u k hk) (fun _ => prod_nonneg fun _ _ => gain_nonneg ..) (fun _ _ => gain_nonneg ..) (Real.exp_nonneg _)
      --> h : ∀ k < n, ∀ (e : ℕ), Bet θ (Z k e) (a✝ k);  r : ∀ k < n, ∀ (n : ℕ), a✝ k n ≤ ↑n * δ k + C k
      --> a b : Draw;  e : ∀ j < k, part a j = part b j
      --> ⊢ ∏ j ∈ range k, gain θ (Z j (E j (run E Z a j) % 256) (part a j)) = ∏ j ∈ range k, gain θ (Z j (E j (run E Z b j) % 256) (part b j)) ∧ E k (run E Z a k) % 256 = E k (run E Z b k) % 256
      · have r (j) (hj : j ≤ k) : run E Z a j = run E Z b j := run_congr fun i _ _ => by rw [e i (by omega)]
        exact ⟨prod_congr rfl fun j hj => by rw [r j (mem_range_le hj), e j (mem_range.1 hj)], by rw [r k le_rfl]⟩
  refine ⟨∑ i ∈ range n, δ i, ⟨∑ i ∈ range n, C i, fun t => ?_⟩, (U n le_rfl).mono (fun d => ?_) ?_⟩
  --> t : ℕ  ⊢ (fun t => ∑ k ∈ range n, a k t) t ≤ ↑t * ∑ i ∈ range n, δ i + ∑ i ∈ range n, C i
  · rw [mul_sum, ← sum_add_distrib]; /-> ⊢ (fun t => ∑ k ∈ range n, a k t) t ≤ ∑ x ∈ range n, (↑t * δ x + C x) -/ exact sum_le_sum fun i hi => r i (mem_range.1 hi) t
  --> hd : (fun x => run E Z x n) d✝ < θ'
  --> ⊢ gain θ' ((fun x => run E Z x n) d) ≤ ∏ j ∈ range n, gain θ (Z j (E j (run E Z d j) % 256) (part d j))
  · rw [gain]; split_ifs with c
    --> c : (fun x => run E Z x n) d < θ'
    --> ⊢ Real.exp (-(fun x => run E Z x n) d) ≤ ∏ j ∈ range n, gain θ (Z j (E j (run E Z d j) % 256) (part d j))
    · beta_reduce; rw [run_eq, ← sum_neg_distrib, Real.exp_sum]; /-> ⊢ ∏ x ∈ range n, Real.exp (-Z x (E x (run E Z d x) % 256) (part d x)) ≤ … -/ exact (prod_congr rfl fun i hi => if_pos (lt d c i (mem_range.1 hi))).ge
    --> c : ¬(fun x => run E Z x n) d < θ'
    --> ⊢ 0 ≤ ∏ j ∈ range n, gain θ (Z j (E j (run E Z d j) % 256) (part d j))
    · exact prod_nonneg fun _ _ => gain_nonneg ..
  --> ⊢ ∏ j ∈ range n, Real.exp (ε / (↑n + 1) - δ j) ≤ Real.exp (ε - ∑ i ∈ range n, δ i)
  · rw [← Real.exp_sum, sum_sub_distrib, sum_const, card_range, nsmul_eq_mul]; gcongr
    --> ⊢ ↑n * (ε / (↑n + 1)) ≤ ε
    rw [← mul_div_assoc, div_le_iff₀ (by positivity)]; linarith

def peel (s : ℝ) : ℝ := s - flo (s / §110 + 0.5) 0 §62 * §110

lemma peel_eq {I : ℕ} {z : ℝ} (h : I < 2 ^ 63) (hz : -2 ^ 108 ≤ z ∧ z ≤ 2 ^ 108) : peel (I * §110 + z) = z := by
  have lt (a : ℕ) : (I * §110 + z) / §110 + 0.5 < a ↔ I + 1 ≤ a :=
    ⟨fun h => Nat.succ_le_of_lt (by rify; linarith), fun h => by rify at h; /-> a : ℕ;  h : ↑I + 1 ≤ ↑a  ⊢ (↑I * 1298074214633706907132624082305024 + z) / 1298074214633706907132624082305024 + 0.5 < ↑a -/ linarith⟩
  rw [peel]; generalize _ + (0.5 : ℝ) = x at lt
  --> x : ℝ;  lt : ∀ (a : ℕ), x < ↑a ↔ I + 1 ≤ a
  --> ⊢ … + z - ↑(flo x 0 4611686018427387904) * 1298074214633706907132624082305024 = z
  have key (n a) (h : a ≤ I ∧ I < a + 2 ^ n) : flo x a (2 ^ n / 2) = I := by
    induction n generalizing a with
    --> h : a ≤ I ∧ I < a + 2 ^ 0  ⊢ flo x a (2 ^ 0 / 2) = I
    | zero => rw [flo]; simp; /-> ⊢ a = I -/ omega
    | succ n ih =>
      --> ih : ∀ (a : ℕ), a ≤ I ∧ I < a + 2 ^ n → flo x a (2 ^ n / 2) = I;  h : a ≤ I ∧ I < a + 2 ^ (n + 1)
      --> ⊢ flo x a (2 ^ (n + 1) / 2) = I
      rw [pow_succ, Nat.mul_div_cancel _ two_pos, flo, if_neg (by omega)]
      --> ⊢ flo x (if x < ↑(a + 2 ^ n) then a else a + 2 ^ n) (2 ^ n / 2) = I
      simp only [lt]; /-> ⊢ flo x (if I + 1 ≤ a + 2 ^ n then a else a + 2 ^ n) (2 ^ n / 2) = I -/ exact ih _ (by split <;> omega)
  rw [show §62 = 2 ^ 63 / 2 by norm_num, key 63 0 (by omega)]; /-> ⊢ ↑I * 1298074214633706907132624082305024 + z - ↑I * 1298074214633706907132624082305024 = z -/ ring

end
end ERW
/-! The random point checks the identities, and the bets bound the rest. -/
namespace ERW
noncomputable section
open Finset Chance Numerics
set_option maxHeartbeats 200000

attribute [local irreducible] factors mm pr

/-- The expected increment of a bounded function. -/
def Inc (F : Env → ℤ) : Prop := ∃ g B, (∀ ω, |g ω| ≤ B) ∧ ∀ ω, F ω = Ex g 1 ω - g ω
def Cob (n : Draw → ℕ → ℕ) : Prop := ∃ F, Mod 300 n F ∧ Inc F

lemma Inc.add {F G : Env → ℤ} : Inc F → Inc G → Inc fun ω => F ω + G ω :=
  fun ⟨f, a, ha, hf⟩ ⟨g, b, hb, hg⟩ => ⟨fun ω => f ω + g ω, a + b, fun ω => by grw [abs_add_le, ha, hb],
    fun ω => by simp only [Int.cast_add, hf, hg, Ex_add]; /-> ⊢ Ex f 1 ω - f ω + (Ex g 1 ω - g ω) = Ex f 1 ω + Ex g 1 ω - (f ω + g ω) -/ ring⟩

lemma Inc.sum {F : ℕ → Env → ℤ} (h : ∀ i, Inc (F i)) (n : ℕ) : Inc fun ω => ∑ i ∈ range n, F i ω := by
  induction n with
  --> ⊢ Inc fun ω => ∑ i ∈ range 0, F i ω
  | zero => exact ⟨fun _ => 0, 0, by simp [Ex_const]⟩
  --> ih : Inc fun ω => ∑ i ∈ range n, F i ω  ⊢ Inc fun ω => ∑ i ∈ range (n + 1), F i ω
  | succ n ih => simp only [sum_range_succ]; /-> ⊢ Inc fun ω => ∑ i ∈ range n, F i ω + F n ω -/ exact ih.add (h n)

def gtree (A co X : ℕ → ℕ) (p k : ℕ) : ℕ → ℕ → ℕ
  | 0, _ => 0
  | n + 1, a => ∑ j ∈ range (a / §27 % 64), times X (k + j)
    ((co (a % §27 + j) % §58 + mm p (p - 1) §57 + if A (a % §27 + j) / §27 % 64 = 0 then 0 else gtree A co X p k n (A (a % §27 + j))) % p) % p
def gval (A co : ℕ → ℕ) (x : ℕ → ℤ) (k : ℕ) : ℕ → ℕ → ℤ
  | 0, _ => 0
  | n + 1, a => ∑ j ∈ range (a / §27 % 64), x (k + j) *
    ((co (a % §27 + j) % §58 : ℕ) + -§57 + if A (a % §27 + j) / §27 % 64 = 0 then 0 else gval A co x k n (A (a % §27 + j)))
def gvar (s : ℕ → ℕ) (sh : ℕ) (d : Draw) (j : ℕ) : ℕ :=
  if sh ≠ 257 ∧ s j / 128 * 256 + s j % 128 + sh = 16448 then 1 else xi d (s j / 128 * 256 + s j % 128 + sh)
def gp (A co X : ℕ → ℕ) (p k r : ℕ) : ℕ := skel p (fun j => X (2 * j)) 7 k (co r % §58 + mm p (p - 1) §57 + gtree A co X p k 10 (A r))

lemma gp_mod (A co : ℕ → ℕ) (k r : ℕ) : ∃ G : (ℕ → ℤ) → ℤ, ∀ (f : Draw → ℕ → ℕ) (x : Env → ℕ → ℤ), (∀ j, Mod 4 (fun d _ => f d j) (x · j)) →
    Mod 198 (fun d p => gp A co (dbl p (f d)) p (k % 8) r) fun ω => G (x ω) := by
  have c (c) := (Mod.const 58 (c % §58)).add (Mod.const 57 §57).neg
  --> c : ∀ (c : ℕ), Mod (max 58 57 + 1) (fun d p => c % 288230376151711744 + mm p (p - 1) 144115188075855872) fun ω => ↑(c % 288230376151711744) + -↑144115188075855872
  refine ⟨fun x => (∏ j ∈ range (k % 8), x j) * ((co r % §58 : ℕ) + -§57 + gval A co x (k % 8) 10 (A r)), fun f x h => ?_⟩
  --> f : Draw → ℕ → ℕ;  x : Env → ℕ → ℤ;  h : ∀ (j : ℕ), Mod 4 (fun d x => f d j) fun x_1 => x x_1 j
  --> ⊢ Mod 198 … fun ω => (fun x => (∏ j ∈ range (k % 8), x j) * (↑(co r % 288230376151711744) + -144115188075855872 + gval A co x (k % 8) 10 (A r))) (x ω)
  have m (k n a) : Mod (59 + 11 * n) (fun d p => gtree A co (dbl p (f d)) p k n a) fun ω => gval A co (x ω) k n a := by
    induction n generalizing a with
    --> ⊢ Mod (59 + 11 * 0) (fun d p => gtree A co (dbl p (f d)) p k 0 a) fun ω => gval A co (x ω) k 0 a
    | zero => exact .const _ 0
    | succ n ih =>
      --> ih : ∀ (a : ℕ), Mod (59 + 11 * n) (fun d p => gtree A co (dbl p (f d)) p k n a) fun ω => gval A co (x ω) k n a
      --> ⊢ Mod (59 + 11 * (n + 1)) (fun d p => gtree A co (dbl p (f d)) p k (n + 1) a) fun ω => gval A co (x ω) k (n + 1) a
      simp only [gtree, gval]
      exact (Mod.sum 6 (fun j _ => .mod (.times (h _) (.mod (.add (c _) (.ite _ (.const 0 0) (ih _)))))) (by omega)).mono
  exact ((c _).add (m ..)).skel (f := 7) (fun j => .even (h j) rfl) (by omega)

lemma gp_cob {A co s : ℕ → ℕ} {k r : ℕ} {g : Draw → ℕ → ℕ → ℕ} (h : ∀ d p sh, g d p sh = gp A co (dbl p (gvar s sh d)) p (k % 8) r) :
    Cob fun d p => g d p 1 + 2 * g d p 2 + 6 * g d p 513 + g d p 512 + 3 * mm p (xi d 16448) (g d p 512 + mm p (p - 1) (g d p 513)) +
      10 * mm p (p - 1) (g d p 257) := by
  obtain ⟨G, a, b⟩ : ∃ G, Mod 198 (g · · 257) G ∧ ∀ e : Fin 4, Mod 198 (g · · (e / 2 * 511 + e % 2 + 1)) fun ω => G (mv ω e) := by
    obtain ⟨G, m⟩ := gp_mod A co k r
    --> G : (ℕ → ℤ) → ℤ
    --> m : ∀ (f : Draw → ℕ → ℕ) (x : Env → ℕ → ℤ), (∀ (j : ℕ), Mod 4 (fun d x => f d j) fun x_1 => x x_1 j) → Mod 198 (fun d p => gp A co (dbl p (f d)) p (k % 8) r) fun ω => G (x ω)
    simp only [h]
    --> ⊢ ∃ G, Mod 198 (fun x1 x2 => gp A co (dbl x2 (gvar s 257 x1)) x2 (k % 8) r) G ∧ ∀ (e : Fin 4), Mod 198 (fun x1 x2 => gp A co (dbl x2 (gvar s (↑e / 2 * 511 + ↑e % 2 + 1) x1)) x2 (k % 8) r) fun ω => G (mv ω ↑e)
    refine ⟨_, m _ (fun ω j => xs ω (s j / 128 * 256 + s j % 128 + 257)) fun j => (Mod.var _).congr (by simp [gvar]),
      fun ⟨e, he⟩ => m _ _ fun j => (Mod.ite _ (.const 0 1) (.var _)).eq fun ω => ?_⟩
    --> x✝ : Fin 4;  e : ℕ;  he : e < 4;  j : ℕ;  ω : Env
    --> ⊢ (if ↑⟨e, he⟩ / 2 * 511 + ↑⟨e, he⟩ % 2 + 1 ≠ 257 ∧ s j / 128 * 256 + s j % 128 + (↑⟨e, he⟩ / 2 * 511 + ↑⟨e, he⟩ % 2 + 1) = 16448 then ↑1 else xs ω (s j / 128 * 256 + s j % 128 + (↑⟨e, he⟩ / 2 * 511 + ↑⟨e, he⟩ % 2 + 1))) = xs (mv ω ↑⟨e, he⟩) (s j / 128 * 256 + s j % 128 + 257)
    generalize s j = s
    --> h : ∀ (d : Draw) (p sh : ℕ), g d p sh = gp A co (dbl p (gvar s✝ sh d)) p (k % 8) r;  s : ℕ
    --> ⊢ (if … ∧ s / 128 * 256 + s % 128 + … = 16448 then ↑1 else xs ω (s / 128 * 256 + s % 128 + …)) = xs (mv ω ↑⟨e, he⟩) (s / 128 * 256 + s % 128 + 257)
    have h0 (j) : dc j - (64, 64) = 0 ↔ j = 16448 := by simp [dc]; /-> ⊢ ↑j / 256 - 64 = 0 ∧ ↑j % 256 - 64 = 0 ↔ j = 16448 -/ omega
    have h1 : dc (s / 128 * 256 + s % 128 + 257) - (64, 64) + st e = dc (s / 128 * 256 + s % 128 + (e / 2 * 511 + e % 2 + 1)) - (64, 64) := by
      interval_cases e <;> simp [dc, st] <;> omega
    have h2 : e / 2 * 511 + e % 2 + 1 ≠ 257 := by omega
    simp only [xs, Nat.cast_one, mem_mv, h1, h0, ne_eq, h2, not_true, not_false_iff, true_and, false_and, if_false, ite_or]

  refine ⟨_, ((((((b 0).add (.mul (.const 1 2) (b 1))).add (.mul (.const 3 6) (b 3))).add (b 2)).add
    (.mul (.const 2 3) (.mm (.var _) ((b 2).add (b 3).neg)))).add (.mul (.const 4 10) a.neg)).mono,
    fun ω => 10 * G ω, |10| * (2 ^ 198 : ℤ), fun ω => by grw [abs_mul, ← Int.cast_abs, a.1], fun ω => ?_⟩
  --> ω : Env
  --> ⊢ ↑((fun ω => G (mv ω ↑0) + ↑2 * G (mv ω ↑1) + ↑6 * G (mv ω ↑3) + G (mv ω ↑2) + ↑3 * (xs ω 16448 * (G (mv ω ↑2) + -G (mv ω ↑3))) + ↑10 * -G ω) ω) = Ex (fun ω => 10 * ↑(G ω)) 1 ω - (fun ω => 10 * ↑(G ω)) ω
  simp [Ex, av, oc, xs, dc]; /-> ⊢ (↑(G (mv ω 0)) + 2 * ↑(G (mv ω 1)) + 6 * ↑(G (mv ω 3)) + ↑(G (mv ω 2)) + if 0 ∈ ω then 3 * (↑(G (mv ω 2)) + -↑(G (mv ω 3))) else 0) + -(10 * ↑(G ω)) = (10 * ↑(G (mv ω 0)) + 2 * (10 * ↑(G (mv ω 1))) + (1 + if 0 ∈ ω then 3 else 0) * (10 * ↑(G (mv ω 2))) + (6 - if 0 ∈ ω then 3 else 0) * (10 * ↑(G (mv ω 3)))) / 10 - 10 * ↑(G ω) -/ split <;> ring

lemma drift_mod (v : ℕ) (h : v ≤ 2 ^ 64) : Mod 300 (fun d p => 360287970189639680 + mm p (p - 1) (mm p (xi d 16448) 216172782113783808 + v))
    fun ω => 1 * ((5 - 3 * xs ω 16448) * 2 ^ 56 - v) :=
  ((Mod.const 64 360287970189639680).add (((Mod.var _).mm (.const 64 216172782113783808)).add (.const _ v h)).neg).eq fun ω => by push_cast; /-> ⊢ 360287970189639680 + -(xs ω 16448 * 216172782113783808 + ↑v) = 1 * ((5 - 3 * xs ω 16448) * 72057594037927936 - ↑v) -/ ring

namespace Cls
variable (C : Cls) (T : TT) (lam : ℝ) (ee : ℕ) (x : Draw) (p D : ℕ) (d : Draw)
def checked : ℝ := if C.epoly x p 10 (C.N 1) = C.wpoly x p then C.mc T lam ee d else §70
def whole : ℝ := C.ident x p D * §110 + C.checked T lam ee x p d

lemma whole_eq : C.whole T lam ee x p D d =
    if ¬(C.epoly x p 10 (C.N 1) = C.wpoly x p ∧ C.OK) then (C.ident x p D : ℝ) * §110 + §70
    else C.ident x p D * §110 + ∑ p ∈ range (fact C.k), clamp (C.stratum T lam ee p (part d p)) := by
  unfold whole checked mc; /-> ⊢ (… + if C.epoly x p 10 (C.N 1) = C.wpoly x p then if C.OK then … else 1180591620717411303424 else 1180591620717411303424) = if ¬(C.epoly x p 10 (C.N 1) = C.wpoly x p ∧ C.OK) then ↑(C.ident x p D) * 1298074214633706907132624082305024 + 1180591620717411303424 else ↑(C.ident x p D) * 1298074214633706907132624082305024 + ∑ p ∈ range (fact C.k), clamp (C.stratum T lam ee p (part d p)) -/ rw [ite_not, ite_and (_ = _), add_ite, add_ite]

lemma checked_mem : -2 ^ 46 ≤ C.checked T lam ee x p d ∧ C.checked T lam ee x p d ≤ 2 ^ 86 := by
  unfold checked; split_ifs
  --> h✝ : C.epoly x p 10 (C.N 1) = C.wpoly x p  ⊢ -2 ^ 46 ≤ C.mc T lam ee d ∧ C.mc T lam ee d ≤ 2 ^ 86
  exacts [mc_mem ee d, by norm_num]
end Cls

lemma Bet.unless {θ t : ℝ} {Z : Draw → ℝ} {a : ℕ → ℝ} (b : Bet θ Z a) (h : ¬Rate a t) : Up (fun d => gain θ (Z d)) (Real.exp (0.00005 - t)) := by
  by_cases c : ∃ d, Z d < θ
  swap; /-> c : ¬∃ d, Z d < θ -/ exact (Up.const 0).mono (fun d => (if_neg (not_exists.1 c d)).le) (Real.exp_nonneg _)
  --> c : ∃ d, Z d < θ
  obtain ⟨δ, ⟨C, r⟩, u⟩ := b c 0.00005 (by norm_num)
  --> δ : ℝ;  u : Up (fun d => gain θ (Z d)) (Real.exp (5e-5 - δ));  C : ℝ;  r : ∀ (n : ℕ), a n ≤ ↑n * δ + C
  have : t ≤ δ := le_of_not_ge fun l => h ⟨C, fun n => (r n).trans (by gcongr)⟩
  exact u.le (by gcongr)

/-- We stop betting after the first round if we have won enough. -/
lemma Bet.sure {θ t u : ℝ} {Z : Draw → ℝ} {Y : ℕ → Draw → ℝ} {a a' : ℕ → ℝ} {P : Draw → Prop} (b : Bet θ Z a) (b' : ∀ e, Bet θ (Y e) a')
    (m : Simple Z) (st : ℝ → ℕ) (h : 1 / 10 ^ 9 < law.real {d | P d}) (hu : u < θ)
    (hP : ∀ d, P d → Z (part d 1) < θ ∧ (Z (part d 1) ≤ t ∨ Z (part d 1) + Y (st (Z (part d 1)) % 256) (part d 2) ≤ t + u)) :
    Rate a (t + 20.724) ∨ Rate a' u := by
  by_contra! c
  --> c : ¬Rate a (t + 20.724) ∧ ¬Rate a' u  ⊢ False
  let g (e d) := if e = 256 then 1 else Real.exp u * gain θ (Y e d)
  have g0 (e d) : 0 ≤ g e d := ite_nonneg zero_le_one (mul_nonneg (Real.exp_nonneg _) (gain_nonneg ..))
  have g1 (e) : Up (g e) (Real.exp 0.00005) := by
    unfold g; split_ifs
    --> h✝ : e = 256  ⊢ Up (fun d => 1) (Real.exp 5e-5)
    · exact (Up.const _).le (by norm_num)
    --> h✝ : ¬e = 256  ⊢ Up (fun d => Real.exp u * gain θ (Y e d)) (Real.exp 5e-5)
    · exact (((b' e).unless c.2).smul (Real.exp_nonneg u)).le (by rw [← Real.exp_add, add_sub_cancel])
  have U := Up.adapt (k := 2) (N := 257) (e := fun d => if Z (part d 1) ≤ t then 256 else st (Z (part d 1)) % 256)
    ((m.part 1).mono fun a b e => by simp only [e]) (fun _ => by split <;> omega) (fun a b e => by simp only [e 1 one_lt_two, and_self])
    ((b.unless c.1).part 1) (fun e _ => g1 e) (fun _ => gain_nonneg ..) g0 (Real.exp_nonneg _)
  --> U : Up (fun d => gain θ (Z (part d 1)) * g (if Z (part d 1) ≤ t then 256 else st (Z (part d 1)) % 256) (part d 2)) (Real.exp (5e-5 - (t + 20.724)) * Real.exp 5e-5)
  have := h.trans_le <| (U.smul (Real.exp_nonneg t)).markov (fun _ => mul_nonneg (Real.exp_nonneg t) (mul_nonneg (gain_nonneg ..) (g0 ..)))
    fun d hd => by
      --> d : Draw;  hd : P d
      --> ⊢ 1 ≤ Real.exp t * (gain θ (Z (part d 1)) * g (if Z (part d 1) ≤ t then 256 else st (Z (part d 1)) % 256) (part d 2))
      obtain ⟨l, o⟩ := hP d hd
      --> l : Z (part d 1) < θ
      --> o : Z (part d 1) ≤ t ∨ Z (part d 1) + Y (st (Z (part d 1)) % 256) (part d 2) ≤ t + u
      rw [gain, if_pos l]; unfold g
      --> ⊢ 1 ≤ Real.exp t * (Real.exp (-Z (part d 1)) * if … = 256 then 1 else Real.exp u * gain θ (Y (if Z (part d 1) ≤ t then 256 else st (Z (part d 1)) % 256) (part d 2)))
      by_cases c : Z (part d 1) ≤ t
      --> c : Z (part d 1) ≤ t
      · simp [c, ← Real.exp_add]
      --> c : ¬Z (part d 1) ≤ t
      replace o := o.resolve_left c
      --> o : Z (part d 1) + Y (st (Z (part d 1)) % 256) (part d 2) ≤ t + u
      rw [if_neg c, if_neg (by omega), gain, if_pos (by linarith), ← Real.exp_add, ← Real.exp_add, ← Real.exp_add, Real.one_le_exp_iff]; /-> ⊢ 0 ≤ t + (-Z (part d 1) + (u + -Y (st (Z (part d 1)) % 256) (part d 2))) -/ linarith
  --> this : 1 / 10 ^ 9 < Real.exp t * (Real.exp (5e-5 - (t + 20.724)) * Real.exp 5e-5)
  have e : 10 ^ 9 ≤ Real.exp 20.7239 :=
    le_trans (by norm_num [sum_range_succ, Nat.factorial]) (Real.sum_le_exp_of_nonneg (by norm_num) 42)
  grw [e, one_div, ← Real.exp_neg, ← Real.exp_add, ← Real.exp_add, Real.exp_lt_exp] at this
  --> this : -20.7239 < t + (5e-5 - (t + 20.724) + 5e-5)
  linarith

lemma sum_mem {n : ℕ} {f : ℕ → ℝ} (a b t : ℕ) (h : ∀ i, -2 ^ a ≤ f i ∧ f i ≤ 2 ^ b) (hn : n ≤ 2 ^ t) :
    -2 ^ (t + a) ≤ ∑ i ∈ range n, f i ∧ ∑ i ∈ range n, f i ≤ 2 ^ (t + b) := by
  rify at hn; constructor
  --> hn : ↑n ≤ 2 ^ t  ⊢ -2 ^ (t + a) ≤ ∑ i ∈ range n, f i
  · grw [← sum_le_sum fun i _ => (h i).1]; /-> ⊢ -2 ^ (t + a) ≤ ∑ i ∈ range n, -2 ^ a -/ simpa [pow_add]
  --> hn : ↑n ≤ 2 ^ t  ⊢ ∑ i ∈ range n, f i ≤ 2 ^ (t + b)
  · grw [sum_le_sum fun i _ => (h i).2]; /-> ⊢ ∑ i ∈ range n, 2 ^ b ≤ 2 ^ (t + b) -/ simpa [pow_add]

def Batch (n : ℕ → ℕ) (F : ℕ → ℕ → ℕ → Draw → ℝ) (k e : ℕ) (d : Draw) : ℝ := ∑ c ∈ range (n k), F k c e (part d c)

lemma run_peel {E : ℕ → ℝ → ℕ} {Z Y : ℕ → ℕ → Draw → ℝ} (I : ℕ → ℕ) (hI : ∀ k, I k < 2 ^ 58) (hZ : ∀ k e d, -2 ^ 61 ≤ Z k e d ∧ Z k e d ≤ 2 ^ 101)
    (h : ∀ k e d, Y k e d = I k * §110 + Z k e d) (d : Draw) {n : ℕ} (hn : n ≤ 32) :
    run (fun k s => E k (peel s)) Y d n = (∑ k ∈ range n, I k : ℕ) * §110 + run E Z d n ∧ peel (run (fun k s => E k (peel s)) Y d n) = run E Z d n := by
  have key {n} (hn : n ≤ 32) : peel ((∑ k ∈ range n, I k : ℕ) * §110 + run E Z d n) = run E Z d n := by
    have a : ∑ k ∈ range n, I k ≤ _ := sum_le_card_nsmul (range n) I _ fun k _ => Nat.le_sub_one_of_lt (hI k)
    --> a : ∑ k ∈ range n, I k ≤ #(range n) • (2 ^ 58 - 1)
    obtain ⟨b, c⟩ : -2 ^ 66 ≤ run E Z d n ∧ run E Z d n ≤ 2 ^ 106 := by rw [run_eq]; /-> ⊢ -2 ^ 66 ≤ ∑ k ∈ range n, Z k (E k (run E Z d k) % 256) (part d k) ∧ ∑ k ∈ range n, Z k (E k (run E Z d k) % 256) (part d k) ≤ 2 ^ 106 -/ exact sum_mem 61 101 5 (fun _ => hZ ..) (by omega)
    rw [card_range, smul_eq_mul] at a
    --> a : ∑ k ∈ range n, I k ≤ n * (2 ^ 58 - 1)
    exact peel_eq (by omega) ⟨by linarith, by linarith⟩
  refine (and_iff_left_of_imp fun e => by rw [e, key hn]).2 ?_
  --> ⊢ run (fun k s => E k (peel s)) Y d n = ↑(∑ k ∈ range n, I k) * 1298074214633706907132624082305024 + run E Z d n
  induction n with
  --> hn : 0 ≤ 32
  --> ⊢ run (fun k s => E k (peel s)) Y d 0 = ↑(∑ k ∈ range 0, I k) * 1298074214633706907132624082305024 + run E Z d 0
  | zero => simp [run]
  --> ih : n ≤ 32 → run (fun k s => E k (peel s)) Y d n = ↑(∑ k ∈ range n, I k) * 1298074214633706907132624082305024 + run E Z d n
  --> hn : n + 1 ≤ 32
  --> ⊢ run (fun k s => E k (peel s)) Y d (n + 1) = ↑(∑ k ∈ range (n + 1), I k) * 1298074214633706907132624082305024 + run E Z d (n + 1)
  | succ n ih => rw [run, run, ih (by omega), key (by omega), h, sum_range_succ, Nat.cast_add]; /-> ⊢ ↑(∑ k ∈ range n, I k) * 1298074214633706907132624082305024 + run E Z d n + (↑(I n) * 1298074214633706907132624082305024 + Z n (E n (run E Z d n) % 256) (part d n)) = (↑(∑ x ∈ range n, I x) + ↑(I n)) * 1298074214633706907132624082305024 + (run E Z d n + Z n (E n (run E Z d n) % 256) (part d n)) -/ ring

theorem final (S : Static) {T : TT} (hT : T.OK) (N : ℕ → ℕ) (eff : ℕ → ℕ → ℝ → ℕ) (st : ℝ → ℕ) (v : ℕ) (s : ℤ) (lam lam2 t : ℝ) (C : ℕ → ℕ → Cls)
    {D : ℕ → ℕ → Draw → ℕ → ℕ} {E V : Draw → ℕ → ℕ}
    (hD : ∀ k c, Cob (D k c)) (hE : Cob E) (hV : Mod 300 V fun ω => s * ((5 - 3 * xs ω 16448) * 2 ^ 56 - v))
    (hn : (s = 1 ∨ s = -1) ∧ 0 < lam ∧ lam2 = 0.4 * lam ∧ t < 300000) {P : Draw → Prop} (h : 1 / 10 ^ 9 < law.real {d | P d})
    (hP : ∀ d, P d → ∀ x p, x = px d → p = pr d → ∀ R : ℝ → ℕ → Draw → ℝ,
      (∀ l j y, run (fun k s => eff j k (peel s)) (Batch (N · % §15) fun k c e => (C k c).whole T l e x p (D k c x p)) y 32 = R l j y) →
      ∃ (m : ℕ) (z : ℝ), (if factors p §21 = 0 then R lam 0 (part d 1) + mm p (mm p (p - 1) §40) (V x p + E x p) * §110 - m * p * §110 else §70) = z ∧
        |z| ≤ §18 ∧ (z ≤ t ∨ z + peel (R lam2 (st z % 256) (part d 2)) ≤ t + 0.4 * (t + 20.724))) :
    s * value ≤ s * v / (10 * 2 ^ 56) + (t + 20.724) / (lam * ONE * 10 / 2 ^ 32) := by
  obtain ⟨hs, l0, t0, t1⟩ := hn
  --> hs : s = 1 ∨ s = -1;  l0 : 0 < lam;  t0 : lam2 = 0.4 * lam;  t1 : t < 300000
  generalize n1 : (N · % §15) = n at hP
  --> n : ℕ → ℕ;  n1 : (fun x => N x % 32768) = n
  --> hP : ∀ (d : Draw), P d → ∀ (x : Draw) (p : ℕ), x = px d → p = pr d → ∀ (R : ℝ → ℕ → Draw → ℝ), (∀ (l : ℝ) (j : ℕ) (y : Draw), run (fun k s => eff j k (peel s)) (Batch n …) y 32 = R l j y) → …
  replace n1 (k) : n k < 2 ^ 15 := n1 ▸ Nat.mod_lt _ (by simp)
  choose F hD iF using hD
  --> F : ℕ → ℕ → Env → ℤ;  hD : ∀ (k c : ℕ), Mod 300 (D k c) (F k c);  iF : ∀ (k c : ℕ), Inc (F k c)
  obtain ⟨G, hE, iG⟩ := hE
  --> G : Env → ℤ;  hE : Mod 300 E G;  iG : Inc G
  obtain ⟨g, B, hB, hg⟩ := (Inc.sum (fun k => .sum (iF k) (n k)) 32).add iG
  --> g : Env → ℝ;  B : ℝ;  hB : ∀ (ω : Env), |g ω| ≤ B
  --> hg : ∀ (ω : Env), ↑((fun ω => ∑ i ∈ range 32, ∑ i_1 ∈ range (n i), F i i_1 ω + G ω) ω) = Ex g 1 ω - g ω
  let I (x p k) := ∑ c ∈ range (n k), (C k c).ident x p (D k c x p)
  let Q (x p) := ∑ k ∈ range 32, I x p k + mm p (mm p (p - 1) §40) (V x p + E x p)
  let Z (l x p) := Batch n fun k c e => (C k c).checked T l e x p
  have hZ {l} (x p k e d) : _ ≤ Z l x p k e d ∧ Z l x p k e d ≤ _ := sum_mem 46 86 15 (fun _ => Cls.checked_mem ..) (n1 k).le
  --> hZ : ∀ {l : ℝ} (x : Draw) (p k e : ℕ) (d : Draw), -2 ^ (15 + 46) ≤ Z l x p k e d ∧ Z l x p k e d ≤ 2 ^ (15 + 86)
  let Won (R : ℝ → ℕ → Draw → ℝ) (d) := R lam 0 (part d 1) < 300000 ∧
    (R lam 0 (part d 1) ≤ t ∨ R lam 0 (part d 1) + R lam2 (st (R lam 0 (part d 1)) % 256) (part d 2) ≤ t + 0.4 * (t + 20.724))
  have key (d) (hd : P d) : (factors (pr d) §21 = 0 ∧ (Q (px d) (pr d) : ZMod (pr d)) = (0 : ℕ)) ∧
      Won (fun l j y => run (eff j) (Z l (px d) (pr d)) y 32) d := by
    obtain ⟨m, z, h, hz, won⟩ := hP d hd _ _ rfl rfl _ fun _ _ _ => rfl
    --> m : ℕ;  z : ℝ
    --> h : (if factors (pr d) 2097152 = 0 then run (fun k s => eff 0 k (peel s)) (Batch n fun k c e => (C k c).whole T lam e (px d) (pr d) (D k c (px d) (pr d))) (part d 1) 32 + ↑(mm (pr d) (mm (pr d) (pr d - 1) 1099511627776) (V (px d) (pr d) + E (px d) (pr d))) * 1298074214633706907132624082305024 - ↑m * ↑(pr d) * 1298074214633706907132624082305024 else 1180591620717411303424) = z
    --> hz : |z| ≤ 262144
    --> won : z ≤ t ∨ z + peel (run (fun k s => eff (st z % 256) k (peel s)) (Batch n fun k c e => (C k c).whole T lam2 e (px d) (pr d) (D k c (px d) (pr d))) (part d 2) 32) ≤ t + 0.4 * (t + 20.724)
    have hp : 2 ^ 39 ≤ pr d ∧ pr d < 2 ^ 42 := by rw [pr]; /-> ⊢ 2 ^ 39 ≤ prime (part (part d 0) 1) 149 ∧ prime (part (part d 0) 1) 149 < 2 ^ 42 -/ exact (prime_spec _).2.1 _
    generalize px d = x, pr d = p at h won hp ⊢
    --> x : Draw;  p : ℕ
    --> h : (if factors p 2097152 = 0 then run (fun k s => eff 0 k (peel s)) (Batch n fun k c e => (C k c).whole T lam e x p (D k c x p)) (part d 1) 32 + ↑(mm p (mm p (p - 1) 1099511627776) (V x p + E x p)) * 1298074214633706907132624082305024 - ↑m * ↑p * 1298074214633706907132624082305024 else 1180591620717411303424) = z
    --> won : z ≤ t ∨ z + peel (run … (Batch n fun k c e => (C k c).whole T lam2 e x p (D k c x p)) (part d 2) 32) ≤ t + 0.4 * (t + 20.724)
    --> hp : 2 ^ 39 ≤ p ∧ p < 2 ^ 42
    --> ⊢ (factors p 2097152 = 0 ∧ ↑(Q x p) = ↑0) ∧ Won (fun l j y => run (eff j) (Z l x p) y 32) d
    have l (a b) : mm p a b ≤ 2 ^ 42 := by rw [mm]; /-> ⊢ (a * (b % p % 2097152) + a * 2097152 % p * (b % p / 2097152)) % p ≤ 2 ^ 42 -/ exact ((Nat.mod_lt _ (by omega)).trans hp.2).le
    have R (s j y) := run_peel (E := eff j) (Y := Batch n fun k c e => (C k c).whole T s e x p (D k c x p)) (I x p)
      (fun k => (sum_le_card_nsmul _ _ _ fun _ _ => add_le_add (l ..) (l ..)).trans_lt (by have := n1 k; simp; /-> hV : Mod 300 V fun ω => s✝ * ((5 - 3 * xs ω 16448) * 2 ^ 56 - ↑v);  hs : s✝ = 1 ∨ s✝ = -1;  s : ℝ;  j : ℕ;  y : Draw;  k : ℕ;  this : n k < 2 ^ 15  ⊢ n k * 8796093022208 < 288230376151711744 -/ omega))
      (@hZ s x p) (by simp only [Batch, Z, I, Cls.whole, sum_add_distrib, ← sum_mul, Nat.cast_sum, implies_true]) y le_rfl
    --> R : ∀ (s : ℝ) (j : ℕ) (y : Draw), run (fun k s => eff j k (peel s)) (Batch n fun k c e => (C k c).whole T s e x p (D k c x p)) y 32 = ↑(∑ k ∈ range 32, I x p k) * 1298074214633706907132624082305024 + run (eff j) (Z s x p) y 32 ∧ peel (run (fun k s => eff j k (peel s)) (Batch n fun k c e => (C k c).whole T s e x p (D k c x p)) y 32) = run (eff j) (Z s x p) y 32
    rw [(R ..).1] at h; rw [(R ..).2] at won; rw [abs_le] at hz
    --> hz : -262144 ≤ z ∧ z ≤ 262144
    --> h : (if factors p 2097152 = 0 then ↑(∑ k ∈ range 32, I x p k) * 1298074214633706907132624082305024 + run (eff 0) (Z lam x p) (part d 1) 32 + … - … else 1180591620717411303424) = z
    --> won : z ≤ t ∨ z + run (eff (st z % 256)) (Z lam2 x p) (part d 2) 32 ≤ t + 0.4 * (t + 20.724)
    obtain ⟨a, b⟩ : -2 ^ 66 ≤ run (eff 0) (Z lam x p) (part d 1) 32 ∧ run (eff 0) (Z lam x p) (part d 1) 32 ≤ 2 ^ 106 := by
      rw [run_eq]; /-> ⊢ -2 ^ 66 ≤ ∑ k ∈ range 32, Z lam x p k (eff 0 k (run (eff 0) (Z lam x p) (part d 1) k) % 256) (part (part d 1) k) ∧ ∑ k ∈ range 32, Z lam x p k (eff 0 k (run (eff 0) (Z lam x p) (part d 1) k) % 256) (part (part d 1) k) ≤ 2 ^ 106 -/ exact sum_mem 61 101 5 (fun _ => hZ ..) le_rfl
    have e : (Q x p : ℝ) = _ := Nat.cast_add ..
    --> e : ↑(Q x p) = ↑(∑ k ∈ range 32, I x p k) + ↑(mm p (mm p (p - 1) 1099511627776) (V x p + E x p))
    split_ifs at h with c
    swap; /-> c : ¬factors p 2097152 = 0;  h : 1180591620717411303424 = z -/ linarith
    --> c : factors p 2097152 = 0
    --> h : ↑(∑ k ∈ range 32, I x p k) * 1298074214633706907132624082305024 + run (eff 0) (Z lam x p) (part d 1) 32 + ↑(mm p (mm p (p - 1) 1099511627776) (V x p + E x p)) * 1298074214633706907132624082305024 - ↑m * ↑p * 1298074214633706907132624082305024 = z
    have : Q x p = m * p := by apply le_antisymm <;> apply Nat.le_of_lt_add_one <;> rify <;> linarith
    obtain rfl : z = run (eff 0) (Z lam x p) (part d 1) 32 := by rify at this; /-> this : ↑(Q x p) = ↑m * ↑p -/ linarith
    exact ⟨⟨c, by simp [this]⟩, hz.2.trans_lt (by norm_num), won⟩
  have ok (d) (hd : P d) {k c} (hk : k < 32) (hc : c < n k) :
      (C k c).epoly (px d) (pr d) 10 ((C k c).N 1) = (C k c).wpoly (px d) (pr d) ∧ (C k c).OK := by
    have l := run_le (E := eff 0) (by simp) (fun k e x => (@hZ lam (px d) (pr d) k e x).1) (part d 1) hk
    --> l : Z lam (px d) (pr d) k (eff 0 k (run (eff 0) (Z lam (px d) (pr d)) (part d 1) k) % 256) (part (part d 1) k) ≤ run (eff 0) (Z lam (px d) (pr d)) (part d 1) 32 + ↑32 * 2 ^ (15 + 46)
    generalize _ % 256 = e, part _ k = x at l
    --> e : ℕ;  x : Draw
    --> l : Z lam (px d) (pr d) k e x ≤ run (eff 0) (Z lam (px d) (pr d)) (part d 1) 32 + ↑32 * 2 ^ (15 + 46)
    have := (term_le (by simp) (fun c => ((C k c).checked_mem T lam e (px d) (pr d) (part x c)).1) hc).trans (add_le_add l le_rfl)
    --> this : (C k c).checked T lam e (px d) (pr d) (part x c) ≤ run (eff 0) (Z lam (px d) (pr d)) (part d 1) 32 + ↑32 * 2 ^ (15 + 46) + ↑(n k) * 2 ^ 46
    have w := (key d hd).2.1.le; beta_reduce at w
    --> w : run (eff 0) (Z lam (px d) (pr d)) (part d 1) 32 ≤ 300000
    grw [w, (n1 k).le, Cls.checked, Cls.mc, ← ite_and, Nat.cast_pow, Nat.cast_ofNat] at this
    --> this : (if (C k c).epoly (px d) (pr d) 10 ((C k c).N 1) = (C k c).wpoly (px d) (pr d) ∧ (C k c).OK then ∑ p ∈ range (fact (C k c).k), clamp ((C k c).stratum T lam e p (part (part x c) p)) else 1180591620717411303424) ≤ 300000 + 32 * 2 ^ (15 + 46) + ↑2 ^ 15 * 2 ^ 46
    by_contra e; rw [if_neg e] at this; /-> l : Z lam (px d) (pr d) k e✝ x ≤ run (eff 0) (Z lam (px d) (pr d)) (part d 1) 32 + ↑32 * 2 ^ (15 + 46);  this : 1180591620717411303424 ≤ 300000 + 32 * 2 ^ (15 + 46) + ↑2 ^ 15 * 2 ^ 46;  e : ¬((C k c).epoly (px d) (pr d) 10 ((C k c).N 1) = (C k c).wpoly (px d) (pr d) ∧ (C k c).OK)  ⊢ False -/ norm_num at this
  obtain ⟨d, hd⟩ := MeasureTheory.nonempty_of_measureReal_ne_zero (lt_trans (by simp) h).ne'
  --> d : Draw;  hd : d ∈ {d | P d}
  have hQ := ((Mod.sum (k := 32) 5 (fun k hk => .sum 15 (fun c hc => Cls.ident_mod (ok d hd hk hc).2 (hD k c)) (n1 k).le) le_rfl).add ((Mod.const 40 §40).neg.mm (hV.add hE))).mono.sure
    (Mod.const 0 0).mono h fun d hd => (key d hd).1
  --> hQ : ∀ (ω : Env), ∑ i ∈ range 32, ∑ i_1 ∈ range (n i), ((C i i_1).term ω - 1099511627776 * F i i_1 ω) + -↑1099511627776 * (s * ((5 - 3 * xs ω 16448) * 2 ^ 56 - ↑v) + G ω) = ↑0
  have hL {k c} (hk : k < 32) (hc : c < n k) : (C k c).Local := fun ω => by
    --> k c : ℕ;  hk : k < 32;  hc : c < n k;  ω : Env  ⊢ |(C k c).poly ω| ≤ ↑(C k c).b
    obtain ⟨G, m, l⟩ := Cls.wpoly_mod (ok d hd hk hc).2
    --> hE : Mod 300 E G✝;  iG : Inc G✝
    --> hg : ∀ (ω : Env), ↑((fun ω => ∑ i ∈ range 32, ∑ i_1 ∈ range (n i), F i i_1 ω + G✝ ω) ω) = Ex g 1 ω - g ω
    --> hQ : ∀ (ω : Env), … + -↑1099511627776 * (… + G✝ ω) = ↑0;  m : Mod 427 (C k c).wpoly G
    --> l : ∀ (ω : Env), |G ω| ≤ ↑(C k c).b
    exact (congrArg abs (((C k c).epoly_mod 10 _).mono.sure m h (fun d hd => ⟨(key d hd).1.1, congrArg _ (ok d hd hk hc).1⟩) ω)).trans_le (l ω)
  have r {lam} (l0 : 0 < lam) (j) := bet_run (E := eff j) (Z := Batch n fun k c => (C k c).mc T lam) (θ := 2 ^ 68) (θ' := 300000)
    (fun k hk e => .sum (fun c hc => Cls.mc_bet S (hL hk hc) hT l0.le e) (by simp) (fun _ d => (Cls.mc_mem e d).1) (by grw [(n1 k).le]; /-> l0✝ : 0 < lam✝;  t0 : lam2 = 0.4 * lam✝;  hP : ∀ (d : Draw), P d → ∀ (x : Draw) (p : ℕ), x = px d → p = pr d → ∀ (R : ℝ → ℕ → Draw → ℝ), … → ∃ m z, (if factors p 2097152 = 0 then R lam✝ 0 (part d 1) + … - … else 1180591620717411303424) = z ∧ …;  j k : ℕ;  hk : k < 32;  e : ℕ  ⊢ 2 ^ 68 + ↑(2 ^ 15) * 2 ^ 46 ≤ 2 ^ 69 -/ norm_num))
    (fun k e => simple_sum _ fun c => simple_mc _ hT _ e) (by simp) (fun k _ _ => (sum_mem 46 86 15 (fun _ => Cls.mc_mem ..) (n1 k).le).1)
    (by norm_num)
  --> r : ∀ {lam : ℝ}, 0 < lam → ∀ (j : ℕ), Bet 300000 (fun x => run (eff j) (Batch n fun k c => (C k c).mc T lam) x 32) fun t => ∑ k ∈ range 32, ∑ i ∈ range (n k), Tot (fun ω => lam * ONE / 2 ^ 128 * ↑((C k i).term ω)) t ∅
  have l2 : 0 < lam2 := by linarith
  obtain ⟨lam, t, l0, e, r⟩ : ∃ l u : ℝ, 0 < l ∧ (t + 20.724) / (lam * ONE * 10 / 2 ^ 32) = u / (l * ONE * 10 / 2 ^ 32) ∧
      Rate (fun t => ∑ k ∈ range 32, ∑ c ∈ range (n k), Tot (fun ω => l * ONE / 2 ^ 128 * (C k c).term ω) t ∅) u := by
    refine ((r l0 0).sure (u := 0.4 * (t + 20.724)) (r l2) (simple_run (fun k e => simple_sum _ fun c => simple_mc _ hT _ e) _) st h (by linarith)
      fun d hd => ?_).elim (fun r => ⟨_, _, l0, rfl, r⟩) fun r => ⟨_, _, l2, by rw [t0]; field_simp, r⟩
    --> hd✝ : d✝ ∈ {d | P d};  hd : P d
    --> ⊢ run (eff 0) (Batch n fun k c => (C k c).mc T lam) (part d 1) 32 < 300000 ∧ (run (eff 0) (Batch n fun k c => (C k c).mc T lam) (part d 1) 32 ≤ t ∨ run (eff 0) (Batch n fun k c => (C k c).mc T lam) (part d 1) 32 + run (eff (st (run (eff 0) (Batch n fun k c => (C k c).mc T lam) (part d 1) 32) % 256)) (Batch n fun k c => (C k c).mc T lam2) (part d 2) 32 ≤ t + 0.4 * (t + 20.724))
    have e (l j y) : run (eff j) (Z l (px d) (pr d)) y 32 = run (eff j) (Batch n fun k c => (C k c).mc T l) y 32 :=
      run_congr fun k hk _ => sum_congr rfl fun c hc => if_pos (ok d hd hk (mem_range.1 hc)).1
    simpa only [Won, e] using (key d hd).2
  --> ⊢ ↑s * value ≤ ↑s * ↑v / (10 * 2 ^ 56) + (t✝ + 20.724) / (lam✝ * ONE * 10 / 2 ^ 32)
  rw [e]
  --> ⊢ ↑s * value ≤ ↑s * ↑v / (10 * 2 ^ 56) + t / (lam * ONE * 10 / 2 ^ 32)
  refine value_le (mod_cast hs) (rate_poisson (F := fun ω => ∑ k ∈ range 32, ∑ c ∈ range (n k), lam * ONE / 2 ^ 128 * (C k c).term ω)
    (g := fun ω => (10 * 2 ^ 56)⁻¹ * g ω) (B := |(10 * 2 ^ 56)⁻¹| * B) (by unfold ONE; /-> ⊢ 0 < lam * 44136890000000000 * 10 / 2 ^ 32 -/ positivity)
    (fun ω => by grw [abs_mul, hB]) (fun ω => ?_) ?_)
  --> ω : Env
  --> ⊢ ∑ k ∈ range 32, ∑ c ∈ range (n k), lam * ONE / 2 ^ 128 * ↑((C k c).term ω) = lam * ONE * 10 / 2 ^ 32 * (↑s * drift ω + -(↑s * ↑v / (10 * 2 ^ 56)) + Ex (fun ω => (10 * 2 ^ 56)⁻¹ * g ω) 1 ω + -1 * ((10 * 2 ^ 56)⁻¹ * g ω))
  · have a := hg ω
    --> a : ↑((fun ω => ∑ i ∈ range 32, ∑ i_1 ∈ range (n i), F i i_1 ω + G ω) ω) = Ex g 1 ω - g ω
    have b := congrArg (Int.cast (R := ℝ)) (hQ ω)
    --> b : ↑(∑ i ∈ range 32, ∑ i_1 ∈ range (n i), ((C i i_1).term ω - 1099511627776 * F i i_1 ω) + -↑1099511627776 * (s * ((5 - 3 * xs ω 16448) * 2 ^ 56 - ↑v) + G ω)) = ↑↑0
    have c : xs ω 16448 = oc ω 0 := by simp [xs, oc, dc]
    push_cast [sum_sub_distrib, ← mul_sum, c] at a b
    --> a : ∑ x ∈ range 32, ∑ x_1 ∈ range (n x), ↑(F x x_1 ω) + ↑(G ω) = Ex g 1 ω - g ω
    --> b : ∑ x ∈ range 32, ∑ x_1 ∈ range (n x), ↑((C x x_1).term ω) - 1099511627776 * ∑ x ∈ range 32, ∑ x_1 ∈ range (n x), ↑(F x x_1 ω) + -1099511627776 * (↑s * ((5 - 3 * oc ω 0) * 72057594037927936 - ↑v) + ↑(G ω)) = 0
    simp only [← mul_sum]; rw [Ex_mul, drift]; /-> ⊢ lam * ONE / 2 ^ 128 * ∑ i ∈ range 32, ∑ i_1 ∈ range (n i), ↑((C i i_1).term ω) = lam * ONE * 10 / 2 ^ 32 * (↑s * ((5 - 3 * oc ω 0) / 10) + -(↑s * ↑v / (10 * 2 ^ 56)) + (10 * 2 ^ 56)⁻¹ * Ex g 1 ω + -1 * ((10 * 2 ^ 56)⁻¹ * g ω)) -/ linear_combination lam * ONE / 2 ^ 128 * (b + 2 ^ 40 * a)
  --> ⊢ Rate (fun x => Tot (fun ω => ∑ k ∈ range 32, ∑ c ∈ range (n k), lam * ONE / 2 ^ 128 * ↑((C k c).term ω)) x ∅) t
  · simp only [Tot, Ex_sum, sum_comm (t := range 32)]
    --> ⊢ Rate (fun x => ∑ y ∈ range 32, ∑ x ∈ range x, ∑ a ∈ range (n y), Ex (fun ω => lam * ONE / 2 ^ 128 * ↑((C y a).term ω)) x ∅) t
    conv => enter [1, t, 2, k]; rw [sum_comm]
    --> ⊢ Rate (fun t => ∑ k ∈ range 32, ∑ y ∈ range (n k), ∑ x ∈ range t, Ex (fun ω => lam * ONE / 2 ^ 128 * ↑((C k y).term ω)) x ∅) t
    exact r

end
end ERW
/-! The program is an instance of the above. -/
namespace ERW
noncomputable section
open Finset Chance Numerics
set_option maxHeartbeats 400000

attribute [local irreducible] pt gb gf choose_ ten column digit p2 mm factors GA LV LU

open Lean Elab Tactic in
/-- Lets the extracted variables be referred to by the names they have in the program. -/
local elab "name_lets" : tactic => do
  (← getMainGoal).modifyLCtx fun l => l.foldl (fun l d => if d.isLet then l.setUserName d.fvarId d.userName.eraseMacroScopes else l) l

open Lean Elab Tactic Meta in
/-- Replaces the first `let x := v` by a variable `x` with `x_eq : x = v`. The kernels are very slow if the goal is restated never, or always. -/
local elab "unlet" : tactic => withMainContext do
  let g ← getMainGoal
  let t ← instantiateMVars (← g.getType)
  let some l := t.find? (·.isLet) | failure
  let l := Nat.repeat (fun l : Expr => if l.letValue!.isLet then l.letValue! else l) 9 l
  let v := l.letValue!
  guard (!v.hasLooseBVars)
  let g' ← mkFreshExprSyntheticOpaqueMVar <| ← withLocalDeclD l.letName! l.letType! fun x => do
    mkForallFVars #[x] (← mkArrow (← mkEq x v) (t.replace fun e => if e == l then l.letBody!.instantiate1 x else none))
  g.assign (mkApp2 (← if (← getLCtx).decls.size % 11 = 0 then mkId g' else pure g') v (← mkEqRefl v))
  replaceMainGoal [(← g'.mvarId!.introN 2 [l.letName!, l.letName!.appendAfter "_eq"]).2]
open Lean Elab Tactic in
local elab "forget" : tactic => withMainContext do
  let g ← getMainGoal
  replaceMainGoal [← g.tryClearMany ((← getLCtx).foldl (fun a d => if d.type.isEq && !d.userName.toString.startsWith "WS" then a.push d.fvarId else a) #[])]
open Lean Elab Tactic Meta in
/-- `subst`, without evaluating anything. -/
local elab "put" l:(colGt ident)* : tactic => withMainContext do
  let all := (← getLCtx).foldr (fun d a => if d.userName.toString.endsWith "_eq" && !d.isAuxDecl then a.push d.userName else a) #[]
  for n in if l.isEmpty then all else l.map (·.getId) do
    liftMetaTactic1 fun g => return (← substCore g (← getLocalDeclFromUserName n).fvarId).2
open Lean Elab Term in
/-- A recursive inner table, applied to the variables that it uses. -/
local elab:max "closure%" c:ident : term => do
  elabTerm (Syntax.mkApp c ((← getConstInfo (`Numerics ++ c.getId)).type.getForallBinderNames.dropLast.map fun n => (mkIdent n : Term)).toArray) none
local macro "clean" "[" l:Lean.Parser.Tactic.simpLemma,* "]" : tactic =>
  `(tactic| simp -implicitDefEqProofs only [zero_ne_one, one_ne_zero, false_and, Nat.add_one_ne_zero, if_false, $l,*])
local macro "expand" "[" l:Lean.Parser.Tactic.simpLemma,* "]" : tactic =>
  `(tactic| simp -implicitDefEqProofs +zetaDelta only [zero_ne_one, one_ne_zero, false_and, Nat.add_one_ne_zero, if_false, $l,*])

def tables : TT := ⟨cls.CN, cls.A, cls.T⟩

lemma get_eq (T : ℕ → ℕ) (i j : ℕ) : (if i ≤ j ∧ i / 2 ≤ j / 2 then 0 else T j) = upto T i j := by rw [upto]; /-> ⊢ (if i ≤ j ∧ i / 2 ≤ j / 2 then 0 else T j) = if j < i then T j else 0 -/ split_ifs <;> omega

lemma T_trail (k A z0 d c) : IsTrail k A z0 d c (cls.T k A (A 0 + 16512) z0 d c fun i => randint d (2 * i) 10000000000000000) := by
  intro i
  --> i : ℕ
  --> ⊢ cls.T k A (A 0 + 16512) z0 d c (fun i => randint d (2 * i) 10000000000000000) i = have j := (i + 1023) % 1024; have z := upto … i j; if ps z = 0 then if i = 1 then z0 + 134218112 else z else extend (upto (cls.T k A (A 0 + 16512) z0 d c fun i => randint d (2 * i) 10000000000000000) i) i j z (choice k A z0 d (upto (cls.T k A (A 0 + 16512) z0 d c fun i => randint d (2 * i) 10000000000000000) i) c i j z)
  have E := cls.T.eq_def k A (A 0 + 16512) z0 d c (fun i => randint d (2 * i) 10000000000000000) i
  generalize cls.T k A _ z0 d c _ = T at *
  --> T : ℕ → ℕ
  --> ⊢ T i = have j := (i + 1023) % 1024; have z := upto T i j; if ps z = 0 then if i = 1 then z0 + 134218112 else z else extend (upto T i) i j z (choice k A z0 d (upto T i) c i j z)
  refine E.trans ?_
  have same (l h) : (if h = 0 then A l else A (l + h)) = A (l + h) := ite_eq_right_iff.2 fun e => e ▸ rfl
  clean [same, Nat.mod_mod (i + 1023), get_eq T, Nat.add_one_ne_zero, ps.eq_1, od.eq_1, rz.eq_1, lgz.eq_1, nb.eq_1, align.eq_1, motion.eq_1, plus.eq_1, extend.eq_1, scan.eq_1, look.eq_1,
    around.eq_1, choice.eq_1, ERW.guided.eq_1, choose_.eq_1, outcome.eq_1, Outside.eq_1, Task.mode.eq_1, Nat.sub_zero, add_zero]

lemma A_list (u : ℕ) : IsList u (cls.CN u) (cls.A u) := by
  have a := cls.CN.eq_def u
  have b := cls.A.eq_def u
  generalize cls.CN u = CN, cls.A u = A at *
  --> CN A : ℕ → ℕ  ⊢ IsList u CN A
  refine ⟨(a _).trans ?_, fun _ => (a _).trans ?_, (b _).trans ?_, fun _ => (b _).trans ?_⟩ <;>
    clean [get_eq CN, get_eq A, upto, Nat.add_one_ne_zero, plus.eq_1, Nat.add_sub_cancel, lt_add_one, if_true, Nat.sub_zero, sel_zero]

lemma gdiff_cob (c : ℕ) : Cob (gdiff · · c) := by
  simp only [gdiff.eq_1, ← xi.eq_1]
  --> ⊢ Cob fun x1 x2 => gpoly x1 x2 c 1 + 2 * gpoly x1 x2 c 2 + 6 * gpoly x1 x2 c 513 + gpoly x1 x2 c 512 + 3 * mm x2 (xi x1 16448) (gpoly x1 x2 c 512 + mm x2 (x2 - 1) (gpoly x1 x2 c 513)) + 10 * mm x2 (x2 - 1) (gpoly x1 x2 c 257)
  refine gp_cob (g := (gpoly · · c ·)) (A := GA) (co := fun n => §58 - GC n) (s := gsite c) (k := gdepth c) (r := gtop c) fun d p sh => ?_
  --> d : Draw;  p sh : ℕ
  --> ⊢ gpoly d p c sh = gp GA (fun n => 288230376151711744 - GC n) (dbl p (gvar (gsite c) sh d)) p (gdepth c % 8) (gtop c)
  delta gpoly
  repeat unlet
  --> k : ℕ;  k_eq : k = gdepth c % 8;  X : ℕ → ℕ
  --> X_eq : X = fun j => have s := gsite c (j / 2); (if sh ≠ 257 ∧ s / 128 * 256 + s % 128 + sh = 16448 then 1 else randint d (s / 128 * 256 + s % 128 + sh) 549755813888) * pw (j % 2 * 21) % p
  --> minus : ℕ;  minus_eq : minus = mm p (p - 1) 144115188075855872;  tree0 : ℕ → ℕ
  --> tree0_eq : tree0 = fun a => 0
  --> tree1 tree2 tree3 tree4 tree5 tree6 tree7 tree8 tree9 tree : ℕ → ℕ → ℕ → ℕ;  skeleton0 : ℕ → ℕ → ℕ
  --> skeleton0_eq : skeleton0 = fun j y => y;  skeleton1 : ℕ → ℕ → ℕ
  --> skeleton1_eq : skeleton1 = fun j y => if j = 0 then y else mm p (X (2 * (j - 1))) (skeleton0 (j - 1) y)
  --> skeleton2 : ℕ → ℕ → ℕ
  --> skeleton2_eq : skeleton2 = fun j y => if j = 0 then y else mm p (X (2 * (j - 1))) (skeleton1 (j - 1) y)
  --> skeleton3 : ℕ → ℕ → ℕ
  --> skeleton3_eq : skeleton3 = fun j y => if j = 0 then y else mm p (X (2 * (j - 1))) (skeleton2 (j - 1) y)
  --> skeleton4 : ℕ → ℕ → ℕ
  --> skeleton4_eq : skeleton4 = fun j y => if j = 0 then y else mm p (X (2 * (j - 1))) (skeleton3 (j - 1) y)
  --> skeleton5 : ℕ → ℕ → ℕ
  --> skeleton5_eq : skeleton5 = fun j y => if j = 0 then y else mm p (X (2 * (j - 1))) (skeleton4 (j - 1) y)
  --> skeleton6 : ℕ → ℕ → ℕ
  --> skeleton6_eq : skeleton6 = fun j y => if j = 0 then y else mm p (X (2 * (j - 1))) (skeleton5 (j - 1) y)
  --> skeleton : ℕ → ℕ → ℕ
  --> skeleton_eq : skeleton = fun j y => if j = 0 then y else mm p (X (2 * (j - 1))) (skeleton6 (j - 1) y)
  --> get338 : ℕ → ℕ → ℕ → ℕ → ℕ → ℕ
  --> get338_eq : get338 = fun Z ja jb jc jd => if ja = jb ∧ ja = jc ∧ ja = jd then pad Z Z Z Z Z Z Z Z Z Z Z Z Z Z Z Z Z Z Z Z Z Z Z Z Z Z Z Z Z Z Z Z Z Z Z Z Z Z Z Z Z Z Z Z Z Z Z Z Z Z Z Z Z Z Z Z Z Z Z Z Z Z Z Z Z Z Z Z Z 338 else GC Z
  --> ⊢ skeleton k ((288230376151711744 - get338 (gtop c) 0 1 2 338) % 288230376151711744 + minus + tree (GA (gtop c)) 0 1) = …
  replace X_eq : X = dbl p (gvar (gsite c) sh d) := by put X_eq; funext; rw [dbl, gvar, xi]
  rw [← X_eq, ← k_eq, gp]; clear X_eq k_eq; put minus_eq
  --> ⊢ skeleton k (… + mm p (p - 1) 144115188075855872 + tree (GA (gtop c)) 0 1) = skel p (fun j => X (2 * j)) 7 k ((288230376151711744 - GC (gtop c)) % 288230376151711744 + mm p (p - 1) 144115188075855872 + gtree GA … X p k 10 (GA (gtop c)))
  have tree0_is (a) : tree0 a = gtree GA (fun n => §58 - GC n) X p k 0 a := by rw [gtree, tree0_eq]
  clear tree0_eq
  have tree1_is (a) : tree1 a 0 1 = gtree GA (fun n => §58 - GC n) X p k 1 a := by rw [gtree, tree1_eq]; expand [tree0_is, times.eq_1]
  clear tree1_eq tree0_is tree0
  have tree2_is (a) : tree2 a 0 1 = gtree GA (fun n => §58 - GC n) X p k 2 a := by rw [gtree, tree2_eq]; expand [tree1_is, times.eq_1]
  clear tree2_eq tree1_is tree1
  have tree3_is (a) : tree3 a 0 1 = gtree GA (fun n => §58 - GC n) X p k 3 a := by rw [gtree, tree3_eq]; expand [tree2_is, times.eq_1]
  clear tree3_eq tree2_is tree2
  have tree4_is (a) : tree4 a 0 1 = gtree GA (fun n => §58 - GC n) X p k 4 a := by rw [gtree, tree4_eq]; expand [tree3_is, times.eq_1]
  clear tree4_eq tree3_is tree3
  have tree5_is (a) : tree5 a 0 1 = gtree GA (fun n => §58 - GC n) X p k 5 a := by rw [gtree, tree5_eq]; expand [tree4_is, times.eq_1]
  clear tree5_eq tree4_is tree4
  have tree6_is (a) : tree6 a 0 1 = gtree GA (fun n => §58 - GC n) X p k 6 a := by rw [gtree, tree6_eq]; expand [tree5_is, times.eq_1]
  clear tree6_eq tree5_is tree5
  have tree7_is (a) : tree7 a 0 1 = gtree GA (fun n => §58 - GC n) X p k 7 a := by rw [gtree, tree7_eq]; expand [tree6_is, times.eq_1]
  clear tree7_eq tree6_is tree6
  have tree8_is (a) : tree8 a 0 1 = gtree GA (fun n => §58 - GC n) X p k 8 a := by rw [gtree, tree8_eq]; expand [tree7_is, times.eq_1]
  clear tree8_eq tree7_is tree7
  have tree9_is (a) : tree9 a 0 1 = gtree GA (fun n => §58 - GC n) X p k 9 a := by rw [gtree, tree9_eq]; expand [tree8_is, times.eq_1]
  clear tree9_eq tree8_is tree8
  have tree_is (a) : tree a 0 1 = gtree GA (fun n => §58 - GC n) X p k 10 a := by rw [gtree, tree_eq]; expand [tree9_is, times.eq_1]
  clear tree_eq tree9_is tree9
  have skeleton0_is (j y) : skeleton0 j y = skel p (fun j => X (2 * j)) 0 j y := by rw [skel, skeleton0_eq]
  clear skeleton0_eq
  have skeleton1_is (j y) : skeleton1 j y = skel p (fun j => X (2 * j)) 1 j y := by rw [skel, skeleton1_eq]; /-> ⊢ (fun j y => if j = 0 then y else mm p (X (2 * (j - 1))) (skeleton0 (j - 1) y)) j y = if j = 0 then y else mm p (X (2 * (j - 1))) (skel p (fun j => X (2 * j)) 0 (j - 1) y) -/ expand [skeleton0_is]
  clear skeleton1_eq skeleton0_is skeleton0
  have skeleton2_is (j y) : skeleton2 j y = skel p (fun j => X (2 * j)) 2 j y := by rw [skel, skeleton2_eq]; /-> ⊢ (fun j y => if j = 0 then y else mm p (X (2 * (j - 1))) (skeleton1 (j - 1) y)) j y = if j = 0 then y else mm p (X (2 * (j - 1))) (skel p (fun j => X (2 * j)) 1 (j - 1) y) -/ expand [skeleton1_is]
  clear skeleton2_eq skeleton1_is skeleton1
  have skeleton3_is (j y) : skeleton3 j y = skel p (fun j => X (2 * j)) 3 j y := by rw [skel, skeleton3_eq]; /-> ⊢ (fun j y => if j = 0 then y else mm p (X (2 * (j - 1))) (skeleton2 (j - 1) y)) j y = if j = 0 then y else mm p (X (2 * (j - 1))) (skel p (fun j => X (2 * j)) 2 (j - 1) y) -/ expand [skeleton2_is]
  clear skeleton3_eq skeleton2_is skeleton2
  have skeleton4_is (j y) : skeleton4 j y = skel p (fun j => X (2 * j)) 4 j y := by rw [skel, skeleton4_eq]; /-> ⊢ (fun j y => if j = 0 then y else mm p (X (2 * (j - 1))) (skeleton3 (j - 1) y)) j y = if j = 0 then y else mm p (X (2 * (j - 1))) (skel p (fun j => X (2 * j)) 3 (j - 1) y) -/ expand [skeleton3_is]
  clear skeleton4_eq skeleton3_is skeleton3
  have skeleton5_is (j y) : skeleton5 j y = skel p (fun j => X (2 * j)) 5 j y := by rw [skel, skeleton5_eq]; /-> ⊢ (fun j y => if j = 0 then y else mm p (X (2 * (j - 1))) (skeleton4 (j - 1) y)) j y = if j = 0 then y else mm p (X (2 * (j - 1))) (skel p (fun j => X (2 * j)) 4 (j - 1) y) -/ expand [skeleton4_is]
  clear skeleton5_eq skeleton4_is skeleton4
  have skeleton6_is (j y) : skeleton6 j y = skel p (fun j => X (2 * j)) 6 j y := by rw [skel, skeleton6_eq]; /-> ⊢ (fun j y => if j = 0 then y else mm p (X (2 * (j - 1))) (skeleton5 (j - 1) y)) j y = if j = 0 then y else mm p (X (2 * (j - 1))) (skel p (fun j => X (2 * j)) 5 (j - 1) y) -/ expand [skeleton5_is]
  clear skeleton6_eq skeleton5_is skeleton5
  have skeleton_is (j y) : skeleton j y = skel p (fun j => X (2 * j)) 7 j y := by rw [skel, skeleton_eq]; /-> ⊢ (fun j y => if j = 0 then y else mm p (X (2 * (j - 1))) (skeleton6 (j - 1) y)) j y = if j = 0 then y else mm p (X (2 * (j - 1))) (skel p (fun j => X (2 * j)) 6 (j - 1) y) -/ expand [skeleton6_is]
  clear skeleton_eq skeleton6_is skeleton6
  put; /-> ⊢ skeleton k ((288230376151711744 - (fun Z ja jb jc jd => if ja = jb ∧ ja = jc ∧ ja = jd then pad Z Z Z Z Z Z Z Z Z Z Z Z Z Z Z Z Z Z Z Z Z Z Z Z Z Z Z Z Z Z Z Z Z Z Z Z Z Z Z Z Z Z Z Z Z Z Z Z Z Z Z Z Z Z Z Z Z Z Z Z Z Z Z Z Z Z Z Z Z 338 else GC Z) (gtop c) 0 1 2 338) % 288230376151711744 + mm p (p - 1) 144115188075855872 + tree (GA (gtop c)) 0 1) = … -/ clean [tree_is, skeleton_is]

lemma ind_eq (p : Prop) [Decidable p] : (if p then 1 else 0) = 1 ↔ p := by simp

lemma regroup (k n : ℕ) (a F : ℕ → ℕ) :
    ∑ j ∈ range (k % 256 + 1), ∑ i ∈ range n, (if a i % 256 * ((k % 256 + 1) % 512) / 256 = j then F i else 0) = ∑ i ∈ range n, F i := by
  refine sum_comm.trans (sum_congr rfl fun i _ => sum_ite_eq_of_mem _ _ _ (mem_range.2 (Nat.div_lt_of_lt_mul ?_)))
  --> i : ℕ;  x✝ : i ∈ range n  ⊢ a i % 256 * ((k % 256 + 1) % 512) < 256 * (k % 256 + 1)
  exact Nat.mul_lt_mul_of_lt_of_le (by omega) (by omega) (by omega)

lemma low_bits (u w : ℕ) : u % §16 * (p2 (16 - w % 16) % §32) % §16 * (p2 (w % 16) % §32) / §16 = u % p2 (w % 16) := by
  have h : ∀ g < 16, p2 g % §32 = p2 g ∧ p2 g * (p2 (16 - g) % §32) = §16 := by decide +kernel
  obtain ⟨a, b⟩ := h (w % 16) (Nat.mod_lt _ (by simp))
  --> a : p2 (w % 16) % 4294967296 = p2 (w % 16);  b : p2 (w % 16) * (p2 (16 - w % 16) % 4294967296) = 65536
  rw [a]; generalize p2 (w % 16) = p, p2 _ % _ = q at b
  --> p q : ℕ;  b : p * q = 65536  ⊢ u % 65536 * q % 65536 * p / 65536 = u % p
  rw [← b, Nat.mul_mod_mul_right, Nat.mod_mul_right_mod, mul_assoc, mul_comm q, Nat.mul_div_cancel _ (by omega)]

lemma narrow (C : Cls) {G n k : ℕ} (u g : ℕ) (hG : G = g % 16)
    (hn : n = if k ≤ C.MW ∧ ∑ h ∈ range (C.MW - k), (if G < C.WN (k + h) / 64 % 16 then 1 else 0) = 0 then k else C.MW) (f : ℕ → ℕ) :
    ∑ h ∈ range n, f (C.val u (C.WN h)) + ∑ h ∈ range (C.MW - n), f (C.val (u % p2 G) (C.WN (n + h))) = ∑ h ∈ range C.MW, f (C.val u (C.WN h)) := by
  split_ifs at hn with c <;> subst hn
  swap; /-> c : ¬(k ≤ C.MW ∧ (∑ h ∈ range (C.MW - k), if G < C.WN (k + h) / 64 % 16 then 1 else 0) = 0)  ⊢ … + ∑ h ∈ range (C.MW - C.MW), f (C.val (u % p2 G) (C.WN (C.MW + h))) = ∑ h ∈ range C.MW, f (C.val u (C.WN h)) -/ simp
  --> c : n ≤ C.MW ∧ (∑ h ∈ range (C.MW - n), if G < C.WN (n + h) / 64 % 16 then 1 else 0) = 0
  rw [← sum_range_add_sum_Ico _ c.1, sum_Ico_eq_sum_range]
  --> ⊢ … = ∑ k ∈ range n, f (C.val u (C.WN k)) + ∑ k ∈ range (C.MW - n), f (C.val u (C.WN (n + k)))
  refine congrArg _ (sum_congr rfl fun h m => ?_)
  --> h : ℕ;  m : h ∈ range (C.MW - n)  ⊢ f (C.val (u % p2 G) (C.WN (n + h))) = f (C.val u (C.WN (n + h)))
  have : width (C.WN (n + h)) ≤ G := by simpa [width] using sum_eq_zero_iff.1 c.2 h m
  rw [Cls.val, Cls.val, Cls.p2_eq G (by omega), Cls.p2_eq _ (by omega), Nat.mod_mod_of_dvd _ (pow_dvd_pow 2 this)]

def branch (C : Cls) (u j : ℕ) : ℕ :=
  let x := C.N (C.N 1 / §12 % §24 + j - 1)
  C.val u x + if x % 64 = 0 then 0 else C.ev u (cls.CN u) (cls.A u) 8 x
def piece (C : Cls) (u a b : ℕ) : ℕ := ∑ i ∈ range (cls.CN u b % 64 - cls.CN u a % 64), branch C u (cls.A u (cls.CN u a % 64 + i + 1))

lemma pieces (S : Static) (C : Cls) {E : ℕ → ℕ} {d m : ℕ} (hE : E = fun g => max (C.N 1 / 64 % 16) (C.N 1 % 64 - d * g / m)) (u n : ℕ) :
    (C.val u (C.N 1) + piece C u (C.N 1 / 64 % 16) (E n) + ∑ g ∈ range n, (if u % pw (E g) < pw (E (g + 1)) then 0 else piece C u (E (g + 1)) (E g))
      + §37) % §38 = C.value u (tables.CN u) (tables.A u) := by
  have e {a b} (ha : a < 64) (hb : b < 64) : piece C u a b = ∑ j ∈ Ico a b, bit u j * branch C u (j + 1) := by
    rw [piece, (A_list u).sum S ha hb, sum_Ico_eq_sum_range]
  have v : C.ev u (cls.CN u) (cls.A u) 9 (C.N 1) = piece C u (C.N 1 / 64 % 16) (C.N 1 % 64) := by
    rw [Cls.ev, piece]; /-> ⊢ (∑ i ∈ range (cls.CN u (C.N 1 % 64) % 64 - cls.CN u (width (C.N 1)) % 64), have x := C.N (C.N 1 / 4096 % 16777216 + cls.A u (cls.CN u (width (C.N 1)) % 64 + i + 1) - 1); C.val u x + if x % 64 = 0 then 0 else C.ev u (cls.CN u) (cls.A u) 8 x) = ∑ i ∈ range (cls.CN u (C.N 1 % 64) % 64 - cls.CN u (C.N 1 / 64 % 16) % 64), branch C u (cls.A u (cls.CN u (C.N 1 / 64 % 16) % 64 + i + 1)) -/ clean [branch.eq_1, width.eq_1]
  clean [tables.eq_1, Cls.value.eq_1, v, add_assoc (C.val _ _) (piece _ _ _ _) (∑ _ ∈ _, _)]
  --> ⊢ (C.val u (C.N 1) + (piece C u (C.N 1 / 64 % 16) (E n) + …) + 137438953472) % 274877906944 = (C.val u (C.N 1) + piece C u (C.N 1 / 64 % 16) (C.N 1 % 64) + 137438953472) % 274877906944
  refine congrArg (fun x => (C.val u (C.N 1) + x + §37) % §38) ?_
  --> ⊢ (piece C u (C.N 1 / 64 % 16) (E n) + ∑ g ∈ range n, if u % pw (E g) < pw (E (g + 1)) then 0 else piece C u (E (g + 1)) (E g)) = piece C u (C.N 1 / 64 % 16) (C.N 1 % 64)
  have ha : C.N 1 / 64 % 16 < 64 := by omega
  have hb : C.N 1 % 64 < 64 := by omega
  clear v; generalize C.N 1 / 64 % 16 = a, C.N 1 % 64 = b at *
  --> a b : ℕ;  hE : E = fun g => max a (b - d * g / m);  ha : a < 64;  hb : b < 64
  --> ⊢ (piece C u a (E n) + …) = piece C u a b
  have l (g) : a ≤ E g ∧ E g < 64 ∧ E (g + 1) ≤ E g := by
    subst hE; /-> ⊢ a ≤ (fun g => max a (b - d * g / m)) g ∧ (fun g => max a (b - d * g / m)) g < 64 ∧ (fun g => max a (b - d * g / m)) (g + 1) ≤ (fun g => max a (b - d * g / m)) g -/ exact ⟨le_max_left .., max_lt ha ((Nat.sub_le ..).trans_lt hb), by beta_reduce; gcongr; /-> ⊢ g ≤ g + 1 -/ simp⟩
  induction n with
  --> ⊢ (piece C u a (E 0) + ∑ g ∈ range 0, …) = piece C u a b
  | zero => rw [e ha (l 0).2.1, e ha hb, hE]; /-> ⊢ (∑ j ∈ Ico a ((fun g => max a (b - d * g / m)) 0), bit u j * branch C u (j + 1) + ∑ g ∈ range 0, if u % pw ((fun g => max a (b - d * g / m)) g) < pw ((fun g => max a (b - d * g / m)) (g + 1)) then 0 else piece C u ((fun g => max a (b - d * g / m)) (g + 1)) ((fun g => max a (b - d * g / m)) g)) = ∑ j ∈ Ico a b, bit u j * branch C u (j + 1) -/ rcases le_total a b with h | h <;> simp [h]
  | succ n ih =>
    --> ih : (piece C u a (E n) + ∑ g ∈ range n, if u % pw (E g) < pw (E (g + 1)) then 0 else piece C u (E (g + 1)) (E g)) = piece C u a b
    --> ⊢ (piece C u a (E (n + 1)) + ∑ g ∈ range (n + 1), …) = piece C u a b
    rw [← ih, sum_range_succ_comm, ← add_assoc, add_left_inj, e ha (l _).2.1, e ha (l _).2.1, e (l _).2.1 (l _).2.1,
      ← sum_Ico_consecutive _ (l _).1 (l n).2.2, add_right_inj, ite_eq_right_iff, pw, pw]
    --> ⊢ u % 2 ^ E n < 2 ^ E (n + 1) → 0 = ∑ j ∈ Ico (E (n + 1)) (E n), bit u j * branch C u (j + 1)
    refine fun h => (sum_eq_zero fun j hj => mul_eq_zero_of_left ?_ _).symm
    --> h : u % 2 ^ E n < 2 ^ E (n + 1);  j : ℕ;  hj : j ∈ Ico (E (n + 1)) (E n)  ⊢ bit u j = 0
    rw [mem_Ico] at hj
    --> hj : E (n + 1) ≤ j ∧ j < E n
    have := Nat.testBit_lt_two_pow (h.trans_le (Nat.pow_le_pow_right two_pos hj.1))
    --> this : (u % 2 ^ E n).testBit j = false
    rw [Nat.testBit_mod_two_pow] at this
    --> this : (decide (j < E n) && u.testBit j) = false
    simpa [hj.2, bit, Nat.testBit_eq_decide_div_mod_eq] using this

lemma cls_eq (static : Static) (cc : ℕ) : ∃ C : Cls, ∀ dx dc pr (lam : ℕ) ee, cls dx dc pr cc lam ee = C.whole tables lam ee dx pr (gdiff dx pr cc) dc := by
  delta cls
  repeat (unlet; forget)
  generalize closure% cls.VT = VT at *
  let C : Cls := ⟨k, J, unit, GW, M, MW, low, size, b, sk, lit, pol, hint, N, VT, WN, WL, pkeys, key, pdepth, pweight, psteps, pcount, pstake, pleast⟩
  refine ⟨C, fun dx dc pr lam ee => ?_⟩
  repeat unlet
  replace X_eq : X = C.Xn dx pr := by put X_eq; funext; expand [Cls.Xn.eq_1, dbl.eq_1, xi.eq_1]
  replace Y_eq : Y = C.Yn dx pr := by put X_eq Y_eq; funext; rw [Cls.Yn, dbl]
  replace WS_eq : WS = C.WS := by
    funext u; rw [Cls.WS, ← narrow C u _ WSG_eq WSN_eq fun x => max x §38 - min x §38]
    put WS_eq WS1_eq; expand [Cls.val.eq_1, Cls.vt.eq_1, width.eq_1, low_bits]
  clear WS1_eq WSN_eq WSG_eq
  put X_eq Y_eq WS_eq minus_eq root_eq
  have interp0_is (g a) : interp0 g a = Cls.interp C dx pr 0 g a := by rw [Cls.interp, interp0_eq]
  clear interp0_eq
  have interp1_is (g a) : interp1 g a 0 1 = Cls.interp C dx pr 1 g a := by rw [Cls.interp, interp1_eq]; expand [interp0_is, Cls.lerp.eq_1, Cls.vt.eq_1, times.eq_1]
  clear interp1_eq interp0_is interp0
  have interp2_is (g a) : interp2 g a 0 1 = Cls.interp C dx pr 2 g a := by rw [Cls.interp, interp2_eq]; expand [interp1_is, Cls.lerp.eq_1, Cls.vt.eq_1, times.eq_1]
  clear interp2_eq interp1_is interp1
  have interp3_is (g a) : interp3 g a 0 1 = Cls.interp C dx pr 3 g a := by rw [Cls.interp, interp3_eq]; expand [interp2_is, Cls.lerp.eq_1, Cls.vt.eq_1, times.eq_1]
  clear interp3_eq interp2_is interp2
  have interp4_is (g a) : interp4 g a 0 1 = Cls.interp C dx pr 4 g a := by rw [Cls.interp, interp4_eq]; expand [interp3_is, Cls.lerp.eq_1, Cls.vt.eq_1, times.eq_1]
  clear interp4_eq interp3_is interp3
  have interp5_is (g a) : interp5 g a 0 1 = Cls.interp C dx pr 5 g a := by rw [Cls.interp, interp5_eq]; expand [interp4_is, Cls.lerp.eq_1, Cls.vt.eq_1, times.eq_1]
  … (18 more lines like those above)
  clear interp14_eq interp13_is interp13
  have interp_is (g a) : interp g a 0 1 = Cls.interp C dx pr 15 g a := by rw [Cls.interp, interp_eq]; expand [interp14_is, Cls.lerp.eq_1, Cls.vt.eq_1, times.eq_1]
  clear interp_eq interp14_is interp14
  have epoly0_is (w) : epoly0 w = Cls.epoly C dx pr 0 w := by rw [Cls.epoly, epoly0_eq]
  clear epoly0_eq
  have epoly1_is (w) : epoly1 w 0 1 = Cls.epoly C dx pr 1 w := by rw [Cls.epoly, epoly1_eq]; expand [epoly0_is, interp_is, Cls.leafn.eq_1, Cls.kid.eq_1, width.eq_1, times.eq_1, zero_add]
  clear epoly1_eq epoly0_is epoly0
  have epoly2_is (w) : epoly2 w 0 1 = Cls.epoly C dx pr 2 w := by rw [Cls.epoly, epoly2_eq]; expand [epoly1_is, interp_is, Cls.leafn.eq_1, Cls.kid.eq_1, width.eq_1, times.eq_1, zero_add]
  clear epoly2_eq epoly1_is epoly1
  have epoly3_is (w) : epoly3 w 0 1 = Cls.epoly C dx pr 3 w := by rw [Cls.epoly, epoly3_eq]; expand [epoly2_is, interp_is, Cls.leafn.eq_1, Cls.kid.eq_1, width.eq_1, times.eq_1, zero_add]
  clear epoly3_eq epoly2_is epoly2
  have epoly4_is (w) : epoly4 w 0 1 = Cls.epoly C dx pr 4 w := by rw [Cls.epoly, epoly4_eq]; expand [epoly3_is, interp_is, Cls.leafn.eq_1, Cls.kid.eq_1, width.eq_1, times.eq_1, zero_add]
  clear epoly4_eq epoly3_is epoly3
  have epoly5_is (w) : epoly5 w 0 1 = Cls.epoly C dx pr 5 w := by rw [Cls.epoly, epoly5_eq]; expand [epoly4_is, interp_is, Cls.leafn.eq_1, Cls.kid.eq_1, width.eq_1, times.eq_1, zero_add]
  clear epoly5_eq epoly4_is epoly4
  have epoly6_is (w) : epoly6 w 0 1 = Cls.epoly C dx pr 6 w := by rw [Cls.epoly, epoly6_eq]; expand [epoly5_is, interp_is, Cls.leafn.eq_1, Cls.kid.eq_1, width.eq_1, times.eq_1, zero_add]
  clear epoly6_eq epoly5_is epoly5
  have epoly7_is (w) : epoly7 w 0 1 = Cls.epoly C dx pr 7 w := by rw [Cls.epoly, epoly7_eq]; expand [epoly6_is, interp_is, Cls.leafn.eq_1, Cls.kid.eq_1, width.eq_1, times.eq_1, zero_add]
  clear epoly7_eq epoly6_is epoly6
  have epoly8_is (w) : epoly8 w 0 1 = Cls.epoly C dx pr 8 w := by rw [Cls.epoly, epoly8_eq]; expand [epoly7_is, interp_is, Cls.leafn.eq_1, Cls.kid.eq_1, width.eq_1, times.eq_1, zero_add]
  clear epoly8_eq epoly7_is epoly7
  have epoly9_is (w) : epoly9 w 0 1 = Cls.epoly C dx pr 9 w := by rw [Cls.epoly, epoly9_eq]; expand [epoly8_is, interp_is, Cls.leafn.eq_1, Cls.kid.eq_1, width.eq_1, times.eq_1, zero_add]
  clear epoly9_eq epoly8_is epoly8
  have epoly_is (w) : epoly w 0 1 = Cls.epoly C dx pr 10 w := by rw [Cls.epoly, epoly_eq]; expand [epoly9_is, interp_is, Cls.leafn.eq_1, Cls.kid.eq_1, width.eq_1, times.eq_1, zero_add]
  clear epoly_eq epoly9_is epoly9
  have walsh0_is (w y) : walsh0 w y = Cls.walsh C dx pr 0 w y := by rw [Cls.walsh, walsh0_eq]
  clear walsh0_eq
  have walsh1_is (w y) : walsh1 w y 0 1 = Cls.walsh C dx pr 1 w y := by rw [Cls.walsh, walsh1_eq]; expand [walsh0_is, times.eq_1]
  clear walsh1_eq walsh0_is walsh0
  have walsh2_is (w y) : walsh2 w y 0 1 = Cls.walsh C dx pr 2 w y := by rw [Cls.walsh, walsh2_eq]; expand [walsh1_is, times.eq_1]
  clear walsh2_eq walsh1_is walsh1
  have walsh3_is (w y) : walsh3 w y 0 1 = Cls.walsh C dx pr 3 w y := by rw [Cls.walsh, walsh3_eq]; expand [walsh2_is, times.eq_1]
  clear walsh3_eq walsh2_is walsh2
  have walsh4_is (w y) : walsh4 w y 0 1 = Cls.walsh C dx pr 4 w y := by rw [Cls.walsh, walsh4_eq]; expand [walsh3_is, times.eq_1]
  clear walsh4_eq walsh3_is walsh3
  have walsh5_is (w y) : walsh5 w y 0 1 = Cls.walsh C dx pr 5 w y := by rw [Cls.walsh, walsh5_eq]; expand [walsh4_is, times.eq_1]
  clear walsh5_eq walsh4_is walsh4
  have walsh6_is (w y) : walsh6 w y 0 1 = Cls.walsh C dx pr 6 w y := by rw [Cls.walsh, walsh6_eq]; expand [walsh5_is, times.eq_1]
  clear walsh6_eq walsh5_is walsh5
  have walsh7_is (w y) : walsh7 w y 0 1 = Cls.walsh C dx pr 7 w y := by rw [Cls.walsh, walsh7_eq]; expand [walsh6_is, times.eq_1]
  clear walsh7_eq walsh6_is walsh6
  have walsh8_is (w y) : walsh8 w y 0 1 = Cls.walsh C dx pr 8 w y := by rw [Cls.walsh, walsh8_eq]; expand [walsh7_is, times.eq_1]
  clear walsh8_eq walsh7_is walsh7
  have walsh9_is (w y) : walsh9 w y 0 1 = Cls.walsh C dx pr 9 w y := by rw [Cls.walsh, walsh9_eq]; expand [walsh8_is, times.eq_1]
  clear walsh9_eq walsh8_is walsh8
  have walsh_is (w y) : walsh w y 0 1 = Cls.walsh C dx pr 10 w y := by rw [Cls.walsh, walsh_eq]; expand [walsh9_is, times.eq_1]
  clear walsh_eq walsh9_is walsh9
  have skeleton0_is (j y) : skeleton0 j y = skel pr (fun j => xi dx (sk j + 8224)) 0 j y := by rw [skel, skeleton0_eq]
  clear skeleton0_eq
  have skeleton1_is (j y) : skeleton1 j y = skel pr (fun j => xi dx (sk j + 8224)) 1 j y := by rw [skel, skeleton1_eq]; expand [skeleton0_is, xi.eq_1]
  clear skeleton1_eq skeleton0_is skeleton0
  have skeleton2_is (j y) : skeleton2 j y = skel pr (fun j => xi dx (sk j + 8224)) 2 j y := by rw [skel, skeleton2_eq]; expand [skeleton1_is, xi.eq_1]
  clear skeleton2_eq skeleton1_is skeleton1
  have skeleton3_is (j y) : skeleton3 j y = skel pr (fun j => xi dx (sk j + 8224)) 3 j y := by rw [skel, skeleton3_eq]; expand [skeleton2_is, xi.eq_1]
  clear skeleton3_eq skeleton2_is skeleton2
  have skeleton4_is (j y) : skeleton4 j y = skel pr (fun j => xi dx (sk j + 8224)) 4 j y := by rw [skel, skeleton4_eq]; expand [skeleton3_is, xi.eq_1]
  clear skeleton4_eq skeleton3_is skeleton3
  have skeleton5_is (j y) : skeleton5 j y = skel pr (fun j => xi dx (sk j + 8224)) 5 j y := by rw [skel, skeleton5_eq]; expand [skeleton4_is, xi.eq_1]
  clear skeleton5_eq skeleton4_is skeleton4
  have skeleton6_is (j y) : skeleton6 j y = skel pr (fun j => xi dx (sk j + 8224)) 6 j y := by rw [skel, skeleton6_eq]; expand [skeleton5_is, xi.eq_1]
  clear skeleton6_eq skeleton5_is skeleton5
  have skeleton_is (j y) : skeleton j y = skel pr (fun j => xi dx (sk j + 8224)) 7 j y := by rw [skel, skeleton_eq]; expand [skeleton6_is, xi.eq_1]
  clear skeleton_eq skeleton6_is skeleton6
  replace poly_eq : poly = C.epoly dx pr 10 (N 1) := by rw [poly_eq, epoly_is]
  replace wpoly_eq : wpoly = C.wpoly dx pr := by put; expand [Cls.wpoly.eq_1, Cls.leafn.eq_1, width.eq_1, walsh_is, interp_is]
  replace ident_eq : ident = C.ident dx pr (gdiff dx pr cc) * §110 := by rw [ident_eq, skeleton_is, poly_eq, Cls.ident]
  replace MASK_eq : MASK = C.MASK := by put MASK_eq; funext; rw [Cls.MASK]; rfl
  replace evaluate_eq (u lo hi) : evaluate u lo hi 0 1 = piece C u lo hi := by
    put evaluate_eq; beta_reduce
    repeat unlet
    put u16_eq
    have ev0_is (w) : ev0 w = Cls.ev C u (cls.CN u) (cls.A u) 0 w := by rw [Cls.ev, ev0_eq]
    clear ev0_eq
    have ev1_is (w) : ev1 w 0 1 = Cls.ev C u (cls.CN u) (cls.A u) 1 w := by rw [Cls.ev, ev1_eq]; expand [ev0_is, Cls.val.eq_1, Cls.vt.eq_1, width.eq_1, Nat.sub_zero, Nat.mod_mod, low_bits]
    clear ev1_eq ev0_is ev0
    have ev2_is (w) : ev2 w 0 1 = Cls.ev C u (cls.CN u) (cls.A u) 2 w := by rw [Cls.ev, ev2_eq]; expand [ev1_is, Cls.val.eq_1, Cls.vt.eq_1, width.eq_1, Nat.sub_zero, Nat.mod_mod, low_bits]
    clear ev2_eq ev1_is ev1
    have ev3_is (w) : ev3 w 0 1 = Cls.ev C u (cls.CN u) (cls.A u) 3 w := by rw [Cls.ev, ev3_eq]; expand [ev2_is, Cls.val.eq_1, Cls.vt.eq_1, width.eq_1, Nat.sub_zero, Nat.mod_mod, low_bits]
    clear ev3_eq ev2_is ev2
    have ev4_is (w) : ev4 w 0 1 = Cls.ev C u (cls.CN u) (cls.A u) 4 w := by rw [Cls.ev, ev4_eq]; expand [ev3_is, Cls.val.eq_1, Cls.vt.eq_1, width.eq_1, Nat.sub_zero, Nat.mod_mod, low_bits]
    clear ev4_eq ev3_is ev3
    have ev5_is (w) : ev5 w 0 1 = Cls.ev C u (cls.CN u) (cls.A u) 5 w := by rw [Cls.ev, ev5_eq]; expand [ev4_is, Cls.val.eq_1, Cls.vt.eq_1, width.eq_1, Nat.sub_zero, Nat.mod_mod, low_bits]
    clear ev5_eq ev4_is ev4
    have ev6_is (w) : ev6 w 0 1 = Cls.ev C u (cls.CN u) (cls.A u) 6 w := by rw [Cls.ev, ev6_eq]; expand [ev5_is, Cls.val.eq_1, Cls.vt.eq_1, width.eq_1, Nat.sub_zero, Nat.mod_mod, low_bits]
    clear ev6_eq ev5_is ev5
    have ev7_is (w) : ev7 w 0 1 = Cls.ev C u (cls.CN u) (cls.A u) 7 w := by rw [Cls.ev, ev7_eq]; expand [ev6_is, Cls.val.eq_1, Cls.vt.eq_1, width.eq_1, Nat.sub_zero, Nat.mod_mod, low_bits]
    clear ev7_eq ev6_is ev6
    have ev_is (w) : ev w 0 1 = Cls.ev C u (cls.CN u) (cls.A u) 8 w := by rw [Cls.ev, ev_eq]; expand [ev7_is, Cls.val.eq_1, Cls.vt.eq_1, width.eq_1, Nat.sub_zero, Nat.mod_mod, low_bits]
    clear ev_eq ev7_is ev7
    put
    expand [ev_is, piece.eq_1, branch.eq_1, Nat.sub_zero, Nat.mod_mod, Cls.val.eq_1, Cls.vt.eq_1, width.eq_1, low_bits]
  rename' evaluate_eq => evaluate_is
  put MASK_eq
  replace stratum_eq : stratum = fun d p => C.stratum tables lam ee p d := by
    put stratum_eq; funext dd p
    repeat unlet
    replace at_eq : «at» = C.at_ p := by put at_eq; funext j; rw [Cls.at_]
    replace trial_eq : trial = C.attempt tables p w0 least := by
      put trial_eq; funext d depth most
      iterate 4 unlet
      replace R_eq : R = fun i => randint d (2 * i) 10000000000000000 := by
        rw [R_eq, r0_eq]; exact funext fun i => ite_eq_right_iff.2 fun h => by rw [h]
      refine Eq.trans (b := C.trial (closure% cls.T) cls.CN cls.A least d c steps) ?_ (by rw [Cls.attempt, tables, steps_eq, c_eq, R_eq, r0_eq, z0_eq, at0_eq, at_eq])
      generalize closure% cls.T = T
      clear steps_eq c_eq r0_eq least_eq S_eq
      repeat unlet
      put
      expand [Cls.trial.eq_1, Cls.readout.eq_1, Cls.mask.eq_1, Cls.flips.eq_1, ps.eq_1, pv.eq_1, Off.eq_1, level.eq_1, lo.eq_1, hi.eq_1]
    have value_is := pieces static C ED_eq
    simp -implicitDefEqProofs +zetaDelta only [Cls.val.eq_1, Cls.vt.eq_1, width.eq_1] at value_is
    clear ED_eq; put
    expand [value_is, low_bits, Cls.stratum.eq_1, stat.eq_1, Cls.out.eq_1, ERW.quad.eq_1, Cls.attempt0.eq_1, Cls.worth.eq_1, evaluate_is, regroup, Nat.sub_zero]
  put
  rw [Cls.whole_eq]
  expand [Cls.OK.eq_1, Cls.flips.eq_1, ERW.clamp.eq_1, ind_eq, width.eq_1]

theorem bound (h : Facts) : -1 * value ≤ -1 * 0.42859407202561956442 := by
  obtain ⟨s4, s1, s2, s3, h, -⟩ := h
  --> s4 : ∀ u < 256, ∀ i < 8, u / 2 ^ i % 2 = 0 ∨ sel8 (u * 8 + ∑ j ∈ range i, u / 2 ^ j % 2) = i
  --> s1 : gb 16512 = 72057594037927936 ∧ (∀ q < 512, gb q = 72057594037927936) ∧ ∀ q < 256, gb (32768 + q) = 1
  --> s2 : ∀ q < 32768, ∀ mode < 3, 0 < den q mode ∧ (q < 256 ∨ ∑ e ∈ range 5, num q mode e ≤ den q mode)
  --> h : 1 / 10 ^ 9 < law.real {d | Passes d}
  choose C hC using cls_eq ⟨s1, s2, s3, s4⟩
  --> C : ℕ → Cls
  --> hC : ∀ (cc : ℕ) (dx dc : Draw) (pr lam ee : ℕ), cls dx dc pr cc lam ee = (C cc).whole tables (↑lam) ee dx pr (gdiff dx pr cc) dc
  refine le_trans (by simp) ((final ⟨s1, s2, s3, s4⟩ (T := tables) ⟨T_trail, A_list⟩ length effort behind 308834576509160704 (-1) (37820 : ℕ) (15128 : ℕ) (1249/16) (fun k c => C (order k c)) (fun k c => gdiff_cob (order k c))
    (gdiff_cob 0) ((Mod.neg (drift_mod 308834576509160704 (by simp))).eq fun _ => by ring) (by norm_num) h fun d hd x p hx hp R hR => ?_).trans (by norm_num [ONE]))
  --> d : Draw;  hd : Passes d;  x : Draw;  p : ℕ;  hx : x = px d;  hp : p = pr d;  R : ℝ → ℕ → Draw → ℝ
  --> hR : ∀ (l : ℝ) (j : ℕ) (y : Draw), run (fun k s => effort j k (peel s)) (Batch (fun x => length x % 32768) fun k c e => (C (order k c)).whole tables l e x p (gdiff x p (order k c))) y 32 = R l j y
  --> ⊢ (long)
  have := hd.1
  --> this : verdict (part (part d 0) 0) (part d 1) (part d 2) (prime (part (part d 0) 1) 149) = 1
  --> ⊢ (long)
  rw [← px, ← pr, ← hx, ← hp] at this
  --> this : verdict x (part d 1) (part d 2) p = 1  ⊢ (long)
  have r (l j d n) : running x d p l j n = run (fun k s => effort j k (peel s))
      (Batch (length · % §15) fun k c e => (C (order k c)).whole tables l e x p (gdiff x p (order k c))) d n := by
    induction n with
    --> ⊢ running x d p l j 0 = run (fun k s => effort j k (peel s)) … d 0
    | zero => rw [running]; /-> ⊢ (if 0 = 0 then 0 else advance x d p l j (0 - 1) (running x d p l j (0 - 1))) = … -/ rfl
    --> ih : running x d p l j n = run (fun k s => effort j k (peel s)) (Batch (fun x => length x % 32768) fun k c e => (C (order k c)).whole tables (↑l) e x p (gdiff x p (order k c))) d n
    --> ⊢ running x d p l j (n + 1) = run (fun k s => effort j k (peel s)) … d (n + 1)
    | succ n ih => rw [running, if_neg n.succ_ne_zero, Nat.add_sub_cancel, run, ← ih]; /-> ⊢ advance x d p l j n (running x d p l j n) = running x d p l j n + Batch (fun x => length x % 32768) (fun k c e => …) n (effort j n (peel (running x d p l j n)) % 256) (part d n) -/ simp only [advance.eq_1, batch.eq_1, Batch.eq_1, strip.eq_1, peel.eq_1, hC]
  simp only [verdict.eq_1, ind_eq, sub_nonneg, show limit = 1249/16 by norm_num [limit]] at this
  --> this : |total x (part d 1) p| ≤ 262144 ∧ (total x (part d 1) p ≤ 1249 / 16 ∨ total x (part d 1) p + strip (running x (part d 2) p 15128 (behind (total x (part d 1) p) % 256) 32) ≤ 1249 / 16 + 0.4 * (1249 / 16 + 20.724))
  --> ⊢ (long)
  generalize e : total _ _ _ = z at this
  --> z : ℝ;  e : total x (part d 1) p = z
  --> this : |z| ≤ 262144 ∧ (z ≤ 1249 / 16 ∨ z + strip (running x (part d 2) p 15128 (behind z % 256) 32) ≤ …)
  --> ⊢ (long)
  simp only [total.eq_1, r, hR, ← xi.eq_1, show strip = peel from rfl] at this e
  --> this : |z| ≤ 262144 ∧ (z ≤ 1249 / 16 ∨ z + peel (R (↑15128) (behind z % 256) (part d 2)) ≤ …)
  --> ⊢ (long)
  exact ⟨_, z, e, this⟩

end
end ERW

theorem main : Facts → Lower (0.42859407202561956442) :=
  fun h => by unfold Lower; /-> ⊢ 0.42859407202561956442 ≤ value -/ linarith [ERW.bound h]
```

## Numerical facts for the upper bound

The proof assumes some finite numerical facts, as the proposition `Facts`, with their definitions in the namespace `Numerics`. They were checked in ball arithmetic by a generated program, which isn't shown.

Some assertions are random. `Passes d` says that those hold for a draw `d` of independent uniform numbers, whose law is `Chance.law`. Of them, `Facts` says only that they hold with probability above 10⁻⁹.

## Proof for the upper bound

What is the same as in the lower bound's proof, or nearly so, is left out.

```lean
-- Left out here: 395 repetitive declarations (Site, Env, st, …, A_list).
namespace ERW
noncomputable section
open Finset Chance Numerics

lemma gdiff_cob (c : ℕ) : Cob (gdiff · · c) := …  -- left out, as it's much like another proof

-- Left out here: 8 repetitive declarations (ind_eq, regroup, low_bits, …, cls_eq).

theorem bound (h : Facts) : 1 * value ≤ 1 * 0.42859407204815193246 := …  -- left out, as it's much like another proof

end
end ERW

theorem main : Facts → Upper (0.42859407204815193246) :=
  fun h => by unfold Upper; /-> ⊢ value ≤ 0.42859407204815193246 -/ linarith [ERW.bound h]
```
